# Energy of the molecule C₂H₅NO (SMILES CC=NO): bounds proved in Lean

## Problem

I want rigorous lower and upper bounds on the ground-state energy of the molecule C₂H₅NO (SMILES CC=NO), in hartree. It has 32 electrons, whose total spin is free. The Hamiltonian is the nonrelativistic Coulomb one, with fixed point nuclei, and the energy includes their repulsion. The Lean file below gives their positions in bohr.

## Result

The exact value is between -490.3896 and -207.6968. The bounds differ by 58% of the size of the lower one.

## The claim in Lean 4

```lean
import Mathlib

open MeasureTheory

abbrev Space := EuclideanSpace ℝ (Fin 3)

/-- `N` quantum particles: their masses, their potential energy, and a condition on their wave function. -/
structure Particles (N : ℕ) where
  mass : Fin N → ℝ
  potential : (Fin N → Space) → ℝ
  Allowed : ((Fin N → Space) → ℝ) → Prop

def Particles.IsState {N : ℕ} (S : Particles N) (ψ : (Fin N → Space) → ℝ) : Prop :=
  ContDiff ℝ (⊤ : ℕ∞) ψ ∧ HasCompactSupport ψ ∧ S.Allowed ψ ∧ ∫ x, ψ x ^ 2 = 1

noncomputable def kinetic {N : ℕ} (mass : Fin N → ℝ) (ψ : (Fin N → Space) → ℝ)
    (x : Fin N → Space) : ℝ :=
  ∑ i, ∑ k, fderiv ℝ ψ x (Pi.single i (EuclideanSpace.single k 1)) ^ 2 / (2 * mass i)

noncomputable def Particles.energy {N : ℕ} (S : Particles N) (ψ : (Fin N → Space) → ℝ) : ℝ :=
  ∫ x, (kinetic S.mass ψ x + S.potential x * ψ x ^ 2)

noncomputable def Particles.groundEnergy {N : ℕ} (S : Particles N) : ℝ :=
  sInf (S.energy '' {ψ | S.IsState ψ})

/-- The Pauli principle for electrons, of which the first `up` have spin up and the rest spin down. -/
def Pauli {N : ℕ} (up : ℕ) (ψ : (Fin N → Space) → ℝ) : Prop :=
  ∀ i j : Fin N, i ≠ j → (i.val < up ↔ j.val < up) → ∀ x, ψ (x ∘ Equiv.swap i j) = -ψ x

/-- The Coulomb energy of electrons at `x`, among nuclei given as (charge, position). -/
noncomputable def coulomb {N : ℕ} (nuclei : List (ℝ × Space)) (x : Fin N → Space) : ℝ :=
  ∑ i, ((∑ j ∈ Finset.Iio i, 1 / ‖x i - x j‖) - (nuclei.map fun n => n.1 / ‖x i - n.2‖).sum)

/-- The Coulomb repulsion of the nuclei, with each pair counted once. -/
noncomputable def nuclearRepulsion : List (ℝ × Space) → ℝ
  | [] => 0
  | n :: rest => (rest.map fun m => n.1 * m.1 / ‖n.2 - m.2‖).sum + nuclearRepulsion rest

/-- `N` electrons, `up` of them with spin up, among fixed nuclei. -/
noncomputable def molecule (N up : ℕ) (nuclei : List (ℝ × Space)) : Particles N where
  mass _ := 1
  potential x := coulomb nuclei x + nuclearRepulsion nuclei
  Allowed := Pauli up

/-- The same particles, with a further condition on their wave function. -/
def Particles.restrict {N : ℕ} (S : Particles N) (P : ((Fin N → Space) → ℝ) → Prop) : Particles N :=
  { S with Allowed := fun ψ => S.Allowed ψ ∧ P ψ }

/-- The same particles, with `V` added to their potential energy. -/
def Particles.perturb {N : ℕ} (S : Particles N) (V : (Fin N → Space) → ℝ) : Particles N :=
  { S with potential := fun x => S.potential x + V x }

/-- The energy levels, by the min-max principle. They are counted from 0, with multiplicity. -/
noncomputable def Particles.level {N : ℕ} (S : Particles N) (k : ℕ) : ℝ :=
  sInf {E | ∃ ψ : Fin (k + 1) → (Fin N → Space) → ℝ, ∀ c : Fin (k + 1) → ℝ, ∑ a, c a ^ 2 = 1 →
    S.IsState (∑ a, c a • ψ a) ∧ S.energy (∑ a, c a • ψ a) ≤ E}

noncomputable def mean {N : ℕ} (f ψ : (Fin N → Space) → ℝ) : ℝ :=
  ∫ x, f x * ψ x ^ 2

/-- The value of `A` in the ground state, or its least value if there are several: the lower limit of
`A ψ` as the energy of `ψ` tends to the lowest. -/
noncomputable def Particles.groundValue {N : ℕ} (S : Particles N) (A : ((Fin N → Space) → ℝ) → ℝ) : ℝ :=
  sSup {a | ∃ ε > 0, ∀ ψ, S.IsState ψ → S.energy ψ ≤ S.groundEnergy + ε → a ≤ A ψ}

noncomputable def nuclei : List (ℝ × Space) :=
  [(6, !₂[0, 0.933, 2.778]), (6, !₂[0, -1.264, 1.018]), (7, !₂[0, -1.255, -1.363]),
   (8, !₂[0, 1.102, -2.552]), (1, !₂[0.031, 2.692, 1.719]), (1, !₂[-1.682, 0.872, 3.962]),
   (1, !₂[1.647, 0.838, 4.009]), (1, !₂[0, -3.142, 1.828]), (1, !₂[0.001, 0.693, -4.332])]

noncomputable def quantity : ℝ :=
  (molecule 32 16 nuclei).groundEnergy

def Claim (bound : ℝ) : Prop :=
  bound ≤ quantity
```

## Numerical facts

These assertions were checked in ball arithmetic. The proof assumes them, as the proposition `Facts` about exact real numbers, with their definitions in the namespace `Numerics`. A body of `...` stands for an array in the certificate.

```python
bits = 128
def Z(A: Nat) -> Real:
    return 6 if A == 0 else 6 if A == 1 else 7 if A == 2 else 8 if A == 3 else 1 if A == 4 else 1 if A == 5 else 1 if A == 6 else 1 if A == 7 else 1
def nx(A: Nat) -> Real:
    return 0 if A == 0 else 0 if A == 1 else 0 if A == 2 else 0 if A == 3 else 0.031 if A == 4 else -1.682 if A == 5 else 1.647 if A == 6 else 0 if A == 7 else 0.001
def ny(A: Nat) -> Real:
    return 0.933 if A == 0 else -1.264 if A == 1 else -1.255 if A == 2 else 1.102 if A == 3 else 2.692 if A == 4 else 0.872 if A == 5 else 0.838 if A == 6 else -3.142 if A == 7 else 0.693
def nz(A: Nat) -> Real:
    return 2.778 if A == 0 else 1.018 if A == 1 else -1.363 if A == 2 else -2.552 if A == 3 else 1.719 if A == 4 else 3.962 if A == 5 else 4.009 if A == 6 else 1.828 if A == 7 else -4.332
def nb() -> Nat: ...
n = nb()
def ka(k: Nat) -> Real: ...
def kc(k: Nat) -> Real: ...
def kb(A: Nat, k: Nat) -> Real: ...
def kd(A: Nat, k: Nat) -> Real: ...
def rad(A: Nat) -> Real: ...
def zz(A: Nat) -> Real: ...
def kt(A: Nat, j: Nat) -> Real: ...
def fc(A: Nat, j: Nat) -> Real: ...
def mu() -> Real: ...
def ex(a: Nat) -> Real: ...
def ce(a: Nat, k: Nat) -> Real: ...
def co(i: Nat, a: Nat) -> Real: ...
def nu(A: Nat, k: Nat) -> Real:
    return nx(A) if k==0 else ny(A) if k==1 else nz(A)
@table(9,9)
def dd(A: Nat, B: Nat) -> Real:
    return sqrt(sum((nu(A,k)-nu(B,k))**2 for k in range(3)))
def ov(p: Real, q: Real, s: Real) -> Real:
    return (sqrt(pi)/sqrt(p+q))**3*exp(-(p*q/(p+q))*s)
def ph(A: Nat, r: Real) -> Real:
    return sum(kc(k)*kd(A,k)*ov(ka(k),kb(A,k),r**2) for k in range(7))
def ww(r: Real) -> Real:
    return sum(kc(k)*ov(ka(k),ka(k),r**2) for k in range(7))
def gr(i: Nat) -> Real:
    return real(i)/50000
assert all(0<ka(k) and 0<=kc(k) for k in range(7))
assert all(0<kb(A,k) and 0<=kd(A,k) for A in range(9) for k in range(7))
assert all(0<rad(A) and rad(A)<=2 and 0<=zz(A) and 0<=Z(A) for A in range(9))
assert all(kt(A,j)<=rad(A) for A in range(9) for j in range(51))
assert all(A==B or rad(A)+rad(B)<=dd(A,B) for A in range(9) for B in range(9))
assert all(gr(i+1)*ww(gr(i))<=1 for i in range(5000000))
assert all(1<=ka(k)*5000 for k in range(7)) and 100*ww(100)<=1
assert all(gr(i+1)<rad(A) or 3*rad(A)<gr(i) or Z(A)-zz(A)<=gr(i)*ph(A,gr(i+1)) for A in range(9) for i in range(500000))
def fl(A: Nat, r: Real, s: Real) -> Real:
    return sum(min(fc(A,j)*max(kt(A,j)-r,0)**2,fc(A,j)*max(kt(A,j)-s,0)**2) for j in range(51))
def fu(A: Nat, r: Real, s: Real) -> Real:
    return sum(max(fc(A,j)*max(kt(A,j)-r,0)**2,fc(A,j)*max(kt(A,j)-s,0)**2) for j in range(51))
def du(A: Nat, r: Real, s: Real) -> Real:
    return sum(max(fc(A,j)*max(kt(A,j)-r,0),fc(A,j)*max(kt(A,j)-s,0)) for j in range(51))
def tl(A: Nat, r: Real, p: Real) -> Real:
    return max(p-Z(A)/r,min(-(zz(A)/r),p-Z(A)/(3*rad(A))))
def qq(B: Nat, r: Real, s: Real) -> Real:
    return ph(B,s)-max(du(B,r,s),0)-fu(B,r,s)**2/2-mu()+sum(0 if A==B else tl(A,max(dd(A,B)-s,r-rad(B)+rad(A)),ph(A,dd(A,B)+s)) for A in range(9))
def mm(r: Real, s: Real, q: Real) -> Real:
    return min(r*q,s*q)
def gl(i: Nat) -> Real:
    return 100*gr(i+1000) if i<4000 else gr(i)-0.08
def gh(i: Nat) -> Real:
    return gl(i)+(0.002 if i<4000 else 0.00002)
assert all(0<=fl(B,gl(i),gh(i)) and Z(B)<=fl(B,gl(i),gh(i))+mm(gl(i),gh(i),qq(B,gl(i),gh(i))) for B in range(9) for i in range(104000))
assert mu()<=sum(-(Z(A)/8) for A in range(9))
nr = sum(Z(A)*Z(B)/dd(A,B) if A<B else 0 for A in range(9) for B in range(9))
cc = sum(kc(k)*sum(kd(A,k)*kd(B,k)*ov(kb(A,k),kb(B,k),dd(A,B)**2) for A in range(9) for B in range(9)) for k in range(7))
assert -490.3896<=show(32*mu()+nr-16*ww(0)-cc/2)
def ds(a: Nat, b: Nat) -> Real:
    return sum((ce(a,k)-ce(b,k))**2 for k in range(3))
@table(n,n,3)
def pc(a: Nat, b: Nat, k: Nat) -> Real:
    return (ex(a)*ce(a,k)+ex(b)*ce(b,k))/(ex(a)+ex(b))
@table(n,n)
def pk(a: Nat, b: Nat) -> Real:
    return exp(-(ex(a)*ex(b)/(ex(a)+ex(b)))*ds(a,b))
@table(n,n)
def S(a: Nat, b: Nat) -> Real:
    return ov(ex(a),ex(b),ds(a,b))
@table(16,n)
def W(i: Nat, c: Nat) -> Real:
    return co(i,c)-sum(sum(co(i,a)*W(j,b)*S(a,b) for a in range(n) for b in range(n))/sum(W(j,a)*W(j,b)*S(a,b) for a in range(n) for b in range(n))*W(j,c) if j<i else 0 for j in range(16))
@table(16)
def nm(i: Nat) -> Real:
    return sum(W(i,a)*W(i,b)*S(a,b) for a in range(n) for b in range(n))
def U(i: Nat, a: Nat) -> Real:
    return W(i,a)/sqrt(nm(i))
@table(n,n)
def P(a: Nat, b: Nat) -> Real:
    return sum(U(i,a)*U(i,b) for i in range(16))
def ee(r: Real, s: Real) -> Real:
    return r*boys(0,r**2*s)
def att(p: Real, s: Real) -> Real:
    return 2/sqrt(pi)*(sqrt(pi)/sqrt(p))**3*ee(sqrt(p),s)
@table(n,n)
def rt(a: Nat, b: Nat) -> Real:
    return sqrt(ex(a)+ex(b))
@table(n,n)
def ms(a: Nat, b: Nat) -> Real:
    return pk(a,b)*(sqrt(pi)/rt(a,b))**3
cp = 2/sqrt(pi)
def eri(a: Nat, b: Nat, c: Nat, d: Nat) -> Real:
    return cp*ms(a,b)*ms(c,d)*ee(rt(a,b)*rt(c,d)/sqrt(ex(a)+ex(b)+rt(c,d)**2),sum((pc(a,b,k)-pc(c,d,k))**2 for k in range(3)))
def va(A: Nat, a: Nat, b: Nat) -> Real:
    return pk(a,b)*att(ex(a)+ex(b),sum((pc(a,b,k)-nu(A,k))**2 for k in range(3)))
def tk(k: Nat, a: Nat, b: Nat) -> Real:
    return 4*ex(a)*ex(b)*S(a,b)*(1/(2*(ex(a)+ex(b)))+(pc(a,b,k)-ce(a,k))*(pc(a,b,k)-ce(b,k)))
assert all(0<ex(a) for a in range(n))
assert all(0<nm(i) for i in range(16))
e1 = sum(P(a,b)*tk(k,a,b) for k in range(3) for a in range(n) for b in range(n))
e2 = sum(Z(A)*(2*sum(P(a,b)*va(A,a,b) for a in range(n) for b in range(n))) for A in range(9))
def hlf(a: Nat, b: Nat) -> Real:
    return 0.5 if a==b else 1
e4 = sum(0 if a<b else hlf(a,b)*sum(0 if c<d else hlf(c,d)*((8*P(a,b)*P(c,d)-2*P(a,d)*P(b,c)-2*P(a,c)*P(b,d))*eri(a,b,c,d)) for c in range(n) for d in range(n)) for a in range(n) for b in range(n))
assert show(e1-e2+e4+nr) < -207.6968
assert all(1<=100*rad(A) for A in range(9))
```

The certificate's arrays, by value or by size: ex: 119; ce: 119 × 3; co: 16 × 119; nb = 119; ka: 7; kc: 7; kb: 9 × 7; kd: 9 × 7; rad: 9; zz: 9; kt: 9 × 51; fc: 9 × 51; mu = -5.216045104894393.

The calls to `show` printed:

```text
[-490.3895699254990672190373 +/- 2.98e-23]
[-207.6968403990967897510571 +/- 9.78e-6]
```

## Proof

Comments that start with `-->` or `/->` are Lean's own output: what is new in the first goal and its hypotheses before the next tactic, apart from very long entries. In them, … is a subterm that hasn't changed since that goal or hypothesis was last shown.

```lean
open Numerics Finset Filter Topology Real
noncomputable section
section
variable {α : Type} [MeasureSpace α] {f g : α → ℝ} {a b : ℝ}
def HI (f : α → ℝ) (a : ℝ) := Integrable f ∧ ∫ x, f x = a
lemma HI.cg (h : HI f a) (e : ∀ x, g x = f x) (v : b = a) : HI g b := by
  rwa [funext e, v]
lemma HI.cm (h : HI f a) (c : ℝ) : HI (fun x => c*f x) (c*a) :=
  ⟨h.1.const_mul c, by rw [integral_const_mul,h.2]⟩
lemma HI.add (h : HI f a) (k : HI g b) : HI (fun x => f x+g x) (a+b) :=
  ⟨h.1.add k.1, by rw [integral_add h.1 k.1,h.2,k.2]⟩
lemma HI.sub (h : HI f a) (k : HI g b) : HI (fun x => f x-g x) (a-b) :=
  ⟨h.1.sub k.1, by rw [integral_sub h.1 k.1,h.2,k.2]⟩
lemma hsum {ι : Type} [Fintype ι] {f : ι → α → ℝ} {a : ι → ℝ} (h : ∀ i, HI (f i) (a i)) : HI (fun x => ∑ i, f i x) (∑ i, a i) := …  -- left out, as it's much like another proof
lemma hprod [SigmaFinite (volume : Measure α)] {m : ℕ} {f : Fin m → α → ℝ} {a : Fin m → ℝ} (h : ∀ i, HI (f i) (a i)) : HI (fun x : Fin m → α => ∏ i, f i (x i)) (∏ i, a i) :=
  ⟨Integrable.fintype_prod fun i => (h i).1, by rw [integral_fintype_prod_volume_eq_prod]; simp only [(h _).2]⟩
end
macro "sc" : tactic => `(tactic| repeat ((with_reducible apply Finset.sum_congr); rfl; intro _ _))
macro "sr" : tactic => `(tactic| (repeat (first | ring1 | refine Finset.sum_congr rfl fun _ _ => ?_)))
abbrev I := Fin 32
abbrev X := I → Space
lemma ns (x : Space) : ‖x‖^2=∑ k, x k^2 := by simp [EuclideanSpace.norm_sq_eq]
lemma h3 {f : Fin 3 → ℝ → ℝ} {a : Fin 3 → ℝ} (h : ∀ i, HI (f i) (a i)) : HI (fun x : Space => ∏ i, f i (x i)) (∏ i, a i) := by
  have m := EuclideanSpace.volume_preserving_symm_measurableEquiv_toLp (Fin 3)
  exact ⟨m.integrable_comp_of_integrable (hprod h).1,(m.integral_comp' _).trans (hprod h).2⟩
def ga (p : ℝ) (c x : Space) := exp (-p*‖x-c‖^2)
lemma gap (p c x) : ga p c x=∏ k, exp (-p*(x k-c k)^2) := by
  rw [ga,ns,mul_sum,exp_sum]; rfl
lemma HI.sh {f : ℝ → ℝ} {a} (h : HI f a) (c : ℝ) : HI (fun x => f (x-c)) a :=
  ⟨h.1.comp_sub_right c,by rw [integral_sub_right_eq_self,h.2]⟩
section
variable {p q : ℝ}
lemma g1 (h : 0< p) : HI (fun x : ℝ => exp (-p*x^2)) (√π/√p) :=
  ⟨integrable_exp_neg_mul_sq h,by rw [integral_gaussian,sqrt_div pi_pos.le]⟩
lemma g2 (h : 0< p) (a b : ℝ) : HI (fun x : ℝ => (x+a)*(x+b)*exp (-p*x^2)) ((1/(2*p)+a*b)*(√π/√p)) := by
  have i1 := integrable_mul_exp_neg_mul_sq h
  --> i1 : Integrable (fun x => x * rexp (-p * x ^ 2)) volume
  have i2 : Integrable fun x : ℝ => x^2*exp (-p*x^2) := by
    simpa using integrable_rpow_mul_exp_neg_mul_sq h (s:=2) (by norm_num)
  have i := (g1 h).1.sub ((i2.add (i1.const_mul (a+b))).const_mul (2*p))
  --> i : Integrable ((fun x => rexp (-p * x ^ 2)) - fun x => 2 * p * ((fun x => x ^ 2 * rexp (-p * x ^ 2)) + fun x => (a + b) * (x * rexp (-p * x ^ 2))) x) volume
  have z : HI _ 0 := ⟨i,integral_eq_zero_of_hasDerivAt_of_integrable (fun x => by
    --> x : ℝ
    --> ⊢ HasDerivAt ((fun x => x * rexp (-p * x ^ 2)) + fun x => (a + b) * rexp (-p * x ^ 2)) (((fun x => rexp (-p * x ^ 2)) - fun x => 2 * p * ((fun x => x ^ 2 * rexp (-p * x ^ 2)) + fun x => (a + b) * (x * rexp (-p * x ^ 2))) x) x) x
    have d := ((hasDerivAt_pow 2 x).const_mul (-p)).exp
    --> d : HasDerivAt (fun x => rexp (-p * x ^ 2)) (rexp (-p * x ^ 2) * (-p * (↑2 * x ^ (2 - 1)))) x
    exact (((hasDerivAt_id' x).mul d).add (d.const_mul (a+b))).congr_deriv (by simp; ring)) i (i1.add ((g1 h).1.const_mul (a+b)))⟩
  --> z : HI ((fun x => rexp (-p * x ^ 2)) - fun x => 2 * p * ((fun x => x ^ 2 * rexp (-p * x ^ 2)) + fun x => (a + b) * (x * rexp (-p * x ^ 2))) x) 0
  refine (((g1 h).cm (1/(2*p)+a*b)).sub (z.cm (1/(2*p)))).cg (fun x => ?_) (by ring)
  --> x : ℝ
  --> ⊢ … = (1 / (2 * p) + a * b) * rexp (-p * x ^ 2) - 1 / (2 * p) * ((fun x => rexp (-p * x ^ 2)) - fun x => 2 * p * ((fun x => x ^ 2 * rexp (-p * x ^ 2)) + fun x => (a + b) * (x * rexp (-p * x ^ 2))) x) x
  simp; field_simp; /-> ⊢ (x + a) * (x + b) * p * 2 = 1 + a * b * p * 2 - (1 - x * p * 2 * (x + (a + b))) -/ ring
lemma gi (h : 0< p) (c) : HI (ga p c) ((√π/√p)^3) :=
  (h3 fun k => (g1 h).sh (c k)).cg (gap p c) (by simp [div_pow])
def mid (p q : ℝ) (a b : Space) : Space := (p+q)⁻¹ • (p • a+q • b)
lemma gm (h : 0< p+q) (a b x) : ga p a x*ga q b x=exp (-(p*q/(p+q))*‖a-b‖^2)*ga (p+q) (mid p q a b) x := by
  simp only [ga,←exp_add,ns,Fin.sum_univ_three]; congr 1; simp [mid]; field_simp; ring
lemma go (h : 0< p+q) (a b) : HI (fun x => ga p a x*ga q b x) (ov p q (‖a-b‖^2)) :=
  ((gi h _).cm _).cg (gm h a b) (mul_comm _ _)
def Nice (f : Space → ℝ) := Integrable f ∧ ∃ C, ∀ x, ‖f x‖≤ C
lemma gn (h : 0< p) (c) : Nice (ga p c) := ⟨(gi h c).1,1,fun x => by simp [ga]; positivity⟩
lemma Nice.co {f} (h : Nice f) : ∃ C, ∀ z, Integrable (fun x => f x/‖x-z‖) ∧ ∫ x, ‖f x/‖x-z‖‖ ≤ C := by
  obtain ⟨h,C,b⟩ := h
  --> h : Integrable f volume;  C : ℝ;  b : ∀ (x : Space), ‖f x‖ ≤ C
  let k := (Metric.ball (0:Space) 1).indicator fun x => ‖x‖⁻¹
  have ik : Integrable k := by
    rw [integrable_indicator_iff measurableSet_ball]
    --> ⊢ IntegrableOn (fun x => ‖x‖⁻¹) (Metric.ball 0 1) volume
    apply integrableOn_ball_of_norm_le_rpow (C:=1) (α:=1)
    --> ⊢ 1 < ↑(Module.finrank ℝ Space)
    all_goals first | exact Measurable.aestronglyMeasurable (by fun_prop) | simp [rpow_neg_one]
  refine ⟨(∫ x, ‖f x‖)+C*∫ x, k x,fun z => ?_⟩
  --> z : Space  ⊢ … ∧ ∫ (x : Space), ‖f x / ‖x - z‖‖ ≤ (∫ (x : Space), ‖f x‖) + C * ∫ (x : Space), k x
  have j := HI.add ⟨h.norm,rfl⟩ (HI.cm ⟨ik.comp_sub_right z,integral_sub_right_eq_self k z⟩ C)
  --> j : HI (fun x => ‖f x‖ + C * k (x - z)) ((∫ (x : Space), ‖f x‖) + C * ∫ (x : Space), k x ∂volume)
  have l (x) : ‖f x/‖x-z‖‖ ≤ ‖f x‖+C*k (x-z) := by
    simp only [k,Set.indicator,mem_ball_zero_iff,norm_div,norm_norm]; split_ifs with e
    --> e : ‖x - z‖ < 1  ⊢ ‖f x‖ / ‖x - z‖ ≤ ‖f x‖ + C * ‖x - z‖⁻¹
    · exact le_add_of_nonneg_of_le (norm_nonneg _) (div_le_div_of_nonneg_right (b x) (norm_nonneg _))
    --> e : ¬‖x - z‖ < 1  ⊢ ‖f x‖ / ‖x - z‖ ≤ ‖f x‖ + C * 0
    · simpa using div_le_self (norm_nonneg (f x)) (not_lt.1 e)
  have i : Integrable (fun x => f x/‖x-z‖) := j.1.mono' (h.aemeasurable.div (by fun_prop)).aestronglyMeasurable (.of_forall l)
  exact ⟨i,(integral_mono i.norm j.1 l).trans j.2.le⟩
lemma eei (m s : ℝ) : ee m s=∫ t in 0..m, exp (-t^2*s) := by
  have := intervalIntegral.smul_integral_comp_mul_left (fun t => exp (-t^2*s)) (a:=0) (b:=1) m
  simp only [mul_zero,mul_one,smul_eq_mul] at this
  rw [←this,ee,boys]; congr 2; ext t; simp; ring
lemma ge (h : 0< p) (c z) {m : ℝ} (hm : 0≤ m) : HI (fun x => ga p c x*ee m (‖x-z‖^2)) ((√π/√p)^3*ee (√p*m/√(p+m^2)) (‖c-z‖^2)) := by
  have i : Integrable (Function.uncurry fun x t => ga p c x*ga (t^2) z x) (volume.prod (volume.restrict (Set.Ioc 0 m))) := by
    refine ((gi h c).1.comp_fst _).mul_bdd (c:=1) (Continuous.aestronglyMeasurable (by unfold ga; fun_prop)) (.of_forall fun x => ?_)
    --> x : Space × ℝ  ⊢ ‖ga (x.2 ^ 2) z x.1‖ ≤ 1
    simp [ga]; /-> ⊢ 0 ≤ x.2 ^ 2 * ‖x.1 - z‖ ^ 2 -/ positivity
  refine HI.cg ⟨i.integral_prod_left,integral_integral_swap i⟩ (fun x => ?_) ?_
  --> x : Space
  --> ⊢ ga p c x * ee m (‖x - z‖ ^ 2) = ∫ (y : ℝ) in Set.Ioc 0 m, Function.uncurry (fun x t => ga p c x * ga (t ^ 2) z x) (x, y)
  · rw [eei,intervalIntegral.integral_of_le hm,←integral_const_mul]; /-> ⊢ ∫ (a : ℝ) in Set.Ioc 0 m, ga p c x * rexp (-a ^ 2 * ‖x - z‖ ^ 2) ∂volume = … -/ rfl
  --> ⊢ (√π / √p) ^ 3 * … = ∫ (y : ℝ) in Set.Ioc 0 m, ∫ (x : Space), Function.uncurry (fun x t => ga p c x * ga (t ^ 2) z x) (x, y)
  have P (t : ℝ) : 0< p+t^2 := by positivity
  have d (t : ℝ) : HasDerivAt (fun t => √p*t/√(p+t^2)) ((√p/√(p+t^2))^3) t := by
    refine (((hasDerivAt_id' t).const_mul √p).div (((hasDerivAt_pow 2 t).const_add p).sqrt (P t).ne') (by positivity)).congr_deriv ?_
    --> ⊢ (√p * 1 * √(p + t ^ 2) - √p * t * (↑2 * t ^ (2 - 1) / (2 * √(p + t ^ 2)))) / √(p + t ^ 2) ^ 2 = (√p / √(p + t ^ 2)) ^ 3
    have := P t
    --> this : 0 < p + t ^ 2
    norm_num; field_simp; rw [sq_sqrt this.le,sq_sqrt h.le]; /-> ⊢ p + t ^ 2 - t ^ 2 = p -/ ring
  have e := intervalIntegral.integral_comp_mul_deriv (a:=0) (b:=m) (g:=fun t => exp (-t^2*‖c-z‖^2)) (fun t _ => d t) (Continuous.continuousOn (by fun_prop (disch := intros; positivity))) (by fun_prop)
  --> e : ∫ (x : ℝ) in 0..m, ((fun t => rexp (-t ^ 2 * ‖c - z‖ ^ 2)) ∘ fun t => √p * t / √(p + t ^ 2)) x * (√p / √(p + x ^ 2)) ^ 3 = ∫ (x : ℝ) in √p * 0 / √(p + 0 ^ 2)..√p * m / √(p + m ^ 2), rexp (-x ^ 2 * ‖c - z‖ ^ 2)
  rw [mul_zero,zero_div] at e
  --> e : … = ∫ (x : ℝ) in 0..√p * m / √(p + m ^ 2), rexp (-x ^ 2 * ‖c - z‖ ^ 2)
  rw [eei,←e,intervalIntegral.integral_of_le hm,←integral_const_mul]; congr 1; ext t
  --> t : ℝ
  --> ⊢ (√π / √p) ^ 3 * (((fun t => rexp (-t ^ 2 * ‖c - z‖ ^ 2)) ∘ fun t => √p * t / √(p + t ^ 2)) t * (√p / √(p + t ^ 2)) ^ 3) = ∫ (x : Space), Function.uncurry … (x, t)
  erw [(go (P t) c z).2]; simp only [ov,Function.comp,div_pow,mul_pow,sq_sqrt h.le,sq_sqrt (P t).le]; /-> ⊢ √π ^ 3 / √p ^ 3 * (rexp (-(p * t ^ 2 / (p + t ^ 2)) * ‖c - z‖ ^ 2) * (√p ^ 3 / √(p + t ^ 2) ^ 3)) = √π ^ 3 / √(p + t ^ 2) ^ 3 * rexp (-(p * t ^ 2 / (p + t ^ 2)) * ‖c - z‖ ^ 2) -/ field_simp
lemma gc (h : 0< p) (c z) : HI (fun x => ga p c x/‖x-z‖) (att p (‖c-z‖^2)) := by
  have i := ((gn h c).co.choose_spec z).1
  --> i : Integrable (fun x => ga p c x / ‖x - z‖) volume
  have k (x : Space) (e : x≠z) : IntegrableOn (fun t : ℝ => exp (-t^2*‖x-z‖^2)) (Set.Ioi 0) ∧ ∫ t in Set.Ioi (0:ℝ), exp (-t^2*‖x-z‖^2)=√π/‖x-z‖/2 := by
    have : 0<‖x-z‖ := norm_pos_iff.2 (sub_ne_zero.2 e)
    simp only [show ∀ t : ℝ, -t^2*‖x-z‖^2= -(‖x-z‖*‖x-z‖)*t^2 from fun t => by ring]
    --> ⊢ IntegrableOn (fun t => rexp (-(‖x - z‖ * ‖x - z‖) * t ^ 2)) (Set.Ioi 0) volume ∧ ∫ (t : ℝ) in Set.Ioi 0, rexp (-(‖x - z‖ * ‖x - z‖) * t ^ 2) = √π / ‖x - z‖ / 2
    exact ⟨(g1 (by positivity)).1.integrableOn,by rw [integral_gaussian_Ioi,sqrt_div pi_pos.le,sqrt_mul_self this.le]⟩
  have j : HI (fun x => ga p c x*(√π/‖x-z‖/2)) _ := (HI.cm ⟨i,rfl⟩ (√π/2)).cg (fun x => by ring) rfl
  --> j : HI (fun x => ga p c x * (√π / ‖x - z‖ / 2)) (√π / 2 * ∫ (x : Space), ga p c x / ‖x - z‖)
  have t : Tendsto (fun m => ∫ x, ga p c x*ee m (‖x-z‖^2)) atTop (𝓝 (∫ x, ga p c x*(√π/‖x-z‖/2))) := by
    refine tendsto_integral_filter_of_dominated_convergence _ ?_ ?_ j.1 ?_
    --> ⊢ ∀ᶠ (n : ℝ) in atTop, AEStronglyMeasurable (fun x => ga p c x * ee n (‖x - z‖ ^ 2)) volume
    · filter_upwards [eventually_ge_atTop 0] with m hm using (ge h c z hm).1.1
    --> ⊢ ∀ᶠ (n : ℝ) in atTop, ∀ᵐ (a : Space), ‖ga p c a * ee n (‖a - z‖ ^ 2)‖ ≤ ga p c a * (√π / ‖a - z‖ / 2)
    · filter_upwards [eventually_ge_atTop 0] with m hm
      --> m : ℝ;  hm : 0 ≤ m  ⊢ ∀ᵐ (a : Space), ‖ga p c a * ee m (‖a - z‖ ^ 2)‖ ≤ ga p c a * (√π / ‖a - z‖ / 2)
      filter_upwards [volume.ae_ne z] with x e
      --> x : Space;  e : x ≠ z  ⊢ ‖ga p c x * ee m (‖x - z‖ ^ 2)‖ ≤ ga p c x * (√π / ‖x - z‖ / 2)
      rw [eei,intervalIntegral.integral_of_le hm,←(k x e).2,ga,norm_of_nonneg (by positivity)]
      --> ⊢ rexp (-p * ‖x - c‖ ^ 2) * ∫ (x_1 : ℝ) in Set.Ioc 0 m, rexp (-x_1 ^ 2 * ‖x - z‖ ^ 2) ∂volume ≤ rexp (-p * ‖x - c‖ ^ 2) * ∫ (t : ℝ) in Set.Ioi 0, rexp (-t ^ 2 * ‖x - z‖ ^ 2)
      exact mul_le_mul_of_nonneg_left (setIntegral_mono_set (k x e).1 (.of_forall fun _ => exp_nonneg _) (.of_forall fun _ h => h.1)) (exp_nonneg _)
    --> ⊢ ∀ᵐ (a : Space), Tendsto (fun n => ga p c a * ee n (‖a - z‖ ^ 2)) atTop (𝓝 (ga p c a * (√π / ‖a - z‖ / 2)))
    · filter_upwards [volume.ae_ne z] with x e
      --> x : Space;  e : x ≠ z
      --> ⊢ Tendsto (fun n => ga p c x * ee n (‖x - z‖ ^ 2)) atTop (𝓝 (ga p c x * (√π / ‖x - z‖ / 2)))
      simp only [eei,←(k x e).2]
      --> ⊢ Tendsto (fun n => ga p c x * ∫ (t : ℝ) in 0..n, rexp (-t ^ 2 * ‖x - z‖ ^ 2)) atTop (𝓝 (ga p c x * ∫ (t : ℝ) in Set.Ioi 0, rexp (-t ^ 2 * ‖x - z‖ ^ 2)))
      exact (intervalIntegral_tendsto_integral_Ioi 0 (k x e).1 tendsto_id).const_mul _
  have u : Tendsto (fun m => √p*m/√(p+m^2)) atTop (𝓝 √p) := by
    have := (((((tendsto_pow_atTop (α:=ℝ) two_ne_zero).const_div_atTop p).add_const 1).sqrt).inv₀ (by simp)).const_mul √p
    --> this : Tendsto (fun x => √p * (√(p / x ^ 2 + 1))⁻¹) atTop (𝓝 (√p * (√(0 + 1))⁻¹))
    simp only [zero_add,sqrt_one,inv_one,mul_one] at this
    --> this : Tendsto (fun x => √p * (√(p / x ^ 2 + 1))⁻¹) atTop (𝓝 √p)
    refine this.congr' ?_
    --> ⊢ (fun x => √p * (√(p / x ^ 2 + 1))⁻¹) =ᶠ[atTop] fun m => √p * m / √(p + m ^ 2)
    filter_upwards [eventually_gt_atTop 0] with m hm
    --> m : ℝ;  hm : 0 < m  ⊢ √p * (√(p / m ^ 2 + 1))⁻¹ = √p * m / √(p + m ^ 2)
    rw [div_add_one (by positivity),sqrt_div (by positivity),sqrt_sq hm.le]; /-> ⊢ √p * (√(p + m ^ 2) / m)⁻¹ = √p * m / √(p + m ^ 2) -/ field_simp
  have C : Continuous fun m => ee m (‖c-z‖^2) := by
    simp only [eei]; /-> ⊢ Continuous fun m => ∫ (t : ℝ) in 0..m, rexp (-t ^ 2 * ‖c - z‖ ^ 2) -/ exact intervalIntegral.continuous_primitive (fun _ _ => Continuous.intervalIntegrable (by fun_prop) _ _) _
  have e := tendsto_nhds_unique_of_eventuallyEq t (((C.tendsto _).comp u).const_mul ((√π/√p)^3)) (by filter_upwards [eventually_ge_atTop 0] with m hm using (ge h c z hm).2)
  --> e : ∫ (x : Space), ga p c x * (√π / ‖x - z‖ / 2) = (√π / √p) ^ 3 * ee (√p) (‖c - z‖ ^ 2)
  refine ⟨i,?_⟩
  --> ⊢ ∫ (x : Space), (fun x => ga p c x / ‖x - z‖) x = att p (‖c - z‖ ^ 2)
  rw [att,mul_assoc,←e,j.2]; /-> ⊢ ∫ (x : Space), (fun x => ga p c x / ‖x - z‖) x = 2 / √π * (√π / 2 * ∫ (x : Space), ga p c x / ‖x - z‖) -/ field_simp
lemma hone {m : ℕ} (j : Fin m) {f : Fin m → Space → ℝ} {a : Fin m → ℝ} (h : ∀ i, HI (f i) (a i)) {g : Space → ℝ} {b} (k : HI g b) : HI (fun x : Fin m → Space => g (x j)*∏ l, if l=j then 1 else f l (x l)) (b*∏ l, if l=j then 1 else a l) := by
  refine (hprod (f:=fun l y => (if l=j then g y else 1)*(if l=j then 1 else f l y)) (a:=fun l => (if l=j then b else 1)*(if l=j then 1 else a l)) fun l => ?_).cg (fun x => ?_) ?_
  --> l : Fin m
  --> ⊢ HI (fun y => (if l = j then g y else 1) * if l = j then 1 else f l y) ((if l = j then b else 1) * if l = j then 1 else a l)
  · by_cases e : l=j <;> simp [e,k,h]
  --> x : Fin m → Space
  --> ⊢ (g (x j) * ∏ l, if l = j then 1 else f l (x l)) = ∏ i, (if i = j then g (x i) else 1) * if i = j then 1 else f i (x i)
  all_goals rw [prod_mul_distrib]; simp
def er (p q : ℝ) (c d : Space) := 2/√π*(√π/√q)^3*((√π/√p)^3*ee (√p*√q/√(p+√q^2)) (‖c-d‖^2))
lemma htwo (i j : I) (e : j≠i) {f : I → Space → ℝ} {a : I → ℝ} (h : ∀ i, HI (f i) (a i)) (hp : 0< p) (hq : 0< q) (c d) : HI (fun x : X => ga p c (x i)*(ga q d (x j)/‖x j-x i‖*∏ l, if l=i ∨ l=j then 1 else f l (x l))) (er p q c d*∏ l, if l=i ∨ l=j then 1 else a l) := by
  obtain ⟨j,rfl⟩ := Fin.exists_succAbove_eq e
  --> j : Fin 31;  e : Fin.succAbove i j ≠ i
  --> ⊢ HI (fun x => ga p c (x i) * (ga q d (x (Fin.succAbove i j)) / ‖x (Fin.succAbove i j) - x i‖ * ∏ l, if l = i ∨ l = Fin.succAbove i j then 1 else f l (x l))) (er p q c d * ∏ l, if l = i ∨ l = Fin.succAbove i j then 1 else a l)
  have R (u : I → ℝ) : (∏ l, if l=i ∨ l=i.succAbove j then 1 else u l)=∏ l, if l=j then 1 else u (i.succAbove l) := by
    rw [Fin.prod_univ_succAbove _ i]; /-> ⊢ ((if i = i ∨ i = Fin.succAbove i j then 1 else u i) * ∏ i_1, if Fin.succAbove i i_1 = i ∨ Fin.succAbove i i_1 = Fin.succAbove i j then 1 else u (Fin.succAbove i i_1)) = … -/ simp
  simp only [R]
  --> ⊢ HI (fun x => ga p c (x i) * (… * ∏ l, if l = j then 1 else f (Fin.succAbove i l) (x (Fin.succAbove i l)))) (er p q c d * ∏ l, if l = j then 1 else a (Fin.succAbove i l))
  let F (z : Space × (Fin 31 → Space)) := ga p c z.1*(ga q d (z.2 j)/‖z.2 j-z.1‖*∏ l, if l=j then 1 else f (i.succAbove l) (z.2 l))
  have k (y) : HI (fun x => F (y,x)) _ := (hone j (fun l => h (i.succAbove l)) (gc hq d y)).cm (ga p c y)
  --> k : ∀ (y : Space), HI (fun x => F (y, x)) (ga p c y * (att q (‖d - y‖ ^ 2) * ∏ l, if l = j then 1 else a (Fin.succAbove i l)))
  have M : AEStronglyMeasurable F (volume.prod volume) := by
    have A := (hone j (fun l => h (i.succAbove l)) (gi hq d)).1
    --> A : Integrable (fun x => ga q d (x j) * ∏ l, if l = j then 1 else f (Fin.succAbove i l) (x l)) volume
    refine ((((gi hp c).1.mul_prod A).aemeasurable.div (g:=fun z => ‖z.2 j-z.1‖) (by fun_prop)).aestronglyMeasurable).congr (.of_forall fun z => ?_)
    --> z : Space × (Fin 31 → Space)
    --> ⊢ ((fun z => ga p c z.1 * (ga q d (z.2 j) * ∏ l, if l = j then 1 else f (Fin.succAbove i l) (z.2 l))) / fun z => ‖z.2 j - z.1‖) z = F z
    simp only [F,Pi.div_apply]; /-> ⊢ … / ‖z.2 j - z.1‖ = ga p c z.1 * (ga q d (z.2 j) / ‖z.2 j - z.1‖ * ∏ l, if l = j then 1 else f (Fin.succAbove i l) (z.2 l)) -/ ring
  have J : Integrable F (volume.prod volume) := by
    refine (integrable_prod_iff M).2 ⟨.of_forall fun y => (k y).1,?_⟩
    --> ⊢ Integrable (fun x => ∫ (y : Fin 31 → Space), ‖F (x, y)‖) volume
    obtain ⟨C,b⟩ := (gn hq d).co
    --> C : ℝ
    --> b : ∀ (z : Space), Integrable (fun x => ga q d x / ‖x - z‖) volume ∧ ∫ (x : Space), ‖ga q d x / ‖x - z‖‖ ≤ C
    refine ((gi hp c).1.norm.mul_const (C*∏ l, if l=j then 1 else ∫ x, ‖f (i.succAbove l) x‖)).mono' M.norm.integral_prod_right' (.of_forall fun y => ?_)
    --> y : Space
    --> ⊢ ‖∫ (y_1 : Fin 31 → Space), ‖F (y, y_1)‖‖ ≤ ‖ga p c y‖ * (C * ∏ l, if l = j then 1 else ∫ (x : Space), ‖f (Fin.succAbove i l) x‖)
    rw [norm_of_nonneg (by positivity)]
    --> ⊢ ∫ (y_1 : Fin 31 → Space), ‖F (y, y_1)‖ ≤ ‖ga p c y‖ * (C * ∏ l, if l = j then 1 else ∫ (x : Space), ‖f (Fin.succAbove i l) x‖)
    simp only [F,norm_mul,norm_prod,apply_ite norm,norm_one]
    --> ⊢ ∫ (y_1 : Fin 31 → Space), ‖ga p c y‖ * (‖ga q d (y_1 j) / ‖y_1 j - y‖‖ * ∏ x, if x = j then 1 else ‖f (Fin.succAbove i x) (y_1 x)‖) ≤ …
    rw [((hone j (fun l => ⟨(h (i.succAbove l)).1.norm,rfl⟩) ⟨(b y).1.norm,rfl⟩).cm _).2]
    --> ⊢ ‖ga p c y‖ * ((∫ (x : Space), ‖ga q d x / ‖x - y‖‖) * …) ≤ ‖ga p c y‖ * (C * ∏ l, if l = j then 1 else ∫ (x : Space), ‖f (Fin.succAbove i l) x‖)
    exact mul_le_mul_of_nonneg_left (mul_le_mul_of_nonneg_right (b y).2 (prod_nonneg fun l _ => by split_ifs <;> positivity)) (norm_nonneg _)
  have m := volume_preserving_piFinSuccAbove (fun _ : I => Space) i
  --> m : MeasurePreserving (⇑(MeasurableEquiv.piFinSuccAbove (fun x => Space) i)) volume volume
  refine ⟨m.integrable_comp_of_integrable J,(m.integral_comp' F).trans ((integral_prod F J).trans ?_)⟩
  --> ⊢ ∫ (x : Space) (y : Fin 31 → Space), F (x, y) = er p q c d * ∏ l, if l = j then 1 else a (Fin.succAbove i l)
  refine (((ge hp c d (sqrt_nonneg q)).cm (2/√π*(√π/√q)^3*∏ l, if l=j then 1 else a (i.succAbove l))).cg (fun y => ?_) ?_).2
  --> y : Space
  --> ⊢ ∫ (y_1 : Fin 31 → Space), F (y, y_1) = (2 / √π * (√π / √q) ^ 3 * …) * (ga p c y * ee (√q) (‖y - d‖ ^ 2))
  · rw [(k y).2,att,norm_sub_rev]; /-> ⊢ ga p c y * (2 / √π * (√π / √q) ^ 3 * ee (√q) (‖y - d‖ ^ 2) * …) = (2 / √π * (√π / √q) ^ 3 * ∏ l, if l = j then 1 else a (Fin.succAbove i l)) * (ga p c y * ee (√q) (‖y - d‖ ^ 2)) -/ ring
  --> ⊢ (er p q c d * …) = (2 / √π * (√π / √q) ^ 3 * ∏ l, if l = j then 1 else a (Fin.succAbove i l)) * ((√π / √p) ^ 3 * ee (√p * √q / √(p + √q ^ 2)) (‖c - d‖ ^ 2))
  · rw [er]; /-> ⊢ (2 / √π * (√π / √q) ^ 3 * … * ∏ l, if l = j then 1 else a (Fin.succAbove i l)) = (2 / √π * (√π / √q) ^ 3 * ∏ l, if l = j then 1 else a (Fin.succAbove i l)) * ((√π / √p) ^ 3 * ee (√p * √q / √(p + √q ^ 2)) (‖c - d‖ ^ 2)) -/ ring
end
def R (A : Fin 9) : Space := WithLp.toLp 2 fun k => nu A k
lemma ddR (A B : Fin 9) : dd A B=‖R A-R B‖ := by
  simp [dd,EuclideanSpace.norm_eq,sum_range,R]
lemma nuc : nuclei=List.ofFn fun A : Fin 9 => (Z A,R A) := by
  have this (A : Fin 9) : R A=!₂[nx A,ny A,nz A] := by ext k; /-> k : Fin 3  ⊢ (R A).ofLp k = !₂[nx ↑A, ny ↑A, nz ↑A].ofLp k -/ fin_cases k <;> simp [R,nu]
  simp [this,nuclei,List.ofFn_succ,Z,nx,ny,nz]
lemma nrep : nuclearRepulsion nuclei=nr := by
  have (m) (f : Fin m → ℝ × Space) : nuclearRepulsion (List.ofFn f)=∑ a, ∑ b, if a< b then (f a).1*(f b).1/‖(f a).2-(f b).2‖ else 0 := by
    induction m with
    --> f : Fin 0 → ℝ × Space
    | zero => simp [nuclearRepulsion]
    --> h : ∀ (f : Fin m → ℝ × Space), nuclearRepulsion (List.ofFn f) = ∑ a, ∑ b, if a < b then (f a).1 * (f b).1 / ‖(f a).2 - (f b).2‖ else 0
    --> f : Fin (m + 1) → ℝ × Space
    | succ m h => simp [List.ofFn_succ,nuclearRepulsion,h,Fin.sum_univ_succ,List.sum_ofFn]
  rw [nuc,this]; /-> ⊢ (∑ a, ∑ b, if a < b then (Z ↑a, R a).1 * (Z ↑b, R b).1 / ‖(Z ↑a, R a).2 - (Z ↑b, R b).2‖ else 0) = nr -/ simp only [nr,sum_range,ddR,Fin.lt_def]
abbrev M := molecule 32 16 nuclei
lemma pot (x : X) : M.potential x=1/2*(∑ i, ∑ j, 1/‖x j-x i‖)-(∑ A : Fin 9, Z A*∑ i, 1/‖x i-R A‖)+nr := by
  have e (i j : I) : 1/‖x j-x i‖=(if j∈Iio i then ‖x i-x j‖⁻¹ else 0)+(if i∈Iio j then ‖x j-x i‖⁻¹ else 0) := by
    rcases lt_trichotomy i j with h|h|h
    --> h : i < j
    · simp [h,h.not_gt]
    --> h : i = j
    · simp [h]
    --> h : j < i
    · simp [h,h.not_gt,norm_sub_rev]
  change coulomb _ _+nuclearRepulsion _=_
  --> ⊢ coulomb nuclei x + nuclearRepulsion nuclei = …
  rw [nrep,coulomb,sum_sub_distrib]; congr 2
  --> ⊢ ∑ x_1, ∑ j < x_1, 1 / ‖x x_1 - x j‖ = 1 / 2 * ∑ i, ∑ j, 1 / ‖x j - x i‖
  · conv_rhs => simp only [e,sum_add_distrib]; arg 2; arg 2; rw [sum_comm]
    --> ⊢ ∑ x_1, ∑ j < x_1, 1 / ‖x x_1 - x j‖ = 1 / 2 * ((∑ x_1, ∑ x_2, if x_2 ∈ Iio x_1 then ‖x x_1 - x x_2‖⁻¹ else 0) + ∑ y, ∑ x_1, if x_1 ∈ Iio y then ‖x y - x x_1‖⁻¹ else 0)
    simp only [sum_ite_mem,univ_inter,one_div]; /-> ⊢ ∑ x_1, ∑ x_2 < x_1, ‖x x_1 - x x_2‖⁻¹ = 2⁻¹ * (∑ x_1, ∑ x_2 < x_1, ‖x x_1 - x x_2‖⁻¹ + ∑ x_1, ∑ x_2 < x_1, ‖x x_1 - x x_2‖⁻¹) -/ ring
  --> ⊢ ∑ x_1, (List.map (fun n => n.1 / ‖x x_1 - n.2‖) nuclei).sum = ∑ A, Z ↑A * ∑ i, 1 / ‖x i - R A‖
  · simp only [nuc,List.map_ofFn,List.sum_ofFn,mul_sum,mul_one_div]; /-> ⊢ ∑ x_1, ∑ i, ((fun n => n.1 / ‖x x_1 - n.2‖) ∘ fun A => (Z ↑A, R A)) i = ∑ x_1, ∑ x_2, Z ↑x_1 / ‖x x_2 - R x_1‖ -/ exact sum_comm
def ev (i : I) (k : Fin 3) : X := Pi.single i (EuclideanSpace.single k 1)
lemma kin (u : X → ℝ) (x) : kinetic M.mass u x=1/2*∑ i, ∑ k, fderiv ℝ u x (ev i k)^2 := by
  simp only [kinetic,mul_sum,M,molecule,ev]; /-> ⊢ ∑ i, ∑ k, (fderiv ℝ u x) (Pi.single i (EuclideanSpace.single k 1)) ^ 2 / (2 * 1) = ∑ x_1, ∑ i, 1 / 2 * (fderiv ℝ u x) (Pi.single x_1 (EuclideanSpace.single i 1)) ^ 2 -/ sr
lemma fco {f : Space → ℝ} (h : Differentiable ℝ f) (i : I) (x v : X) : fderiv ℝ (fun x : X => f (x i)) x v=fderiv ℝ f (x i) (v i) :=
  congrArg (· v) ((h (x i)).hasFDerivAt.comp x (hasFDerivAt_apply (𝕜:=ℝ) i x)).fderiv
def ff (A : ℕ) (r : ℝ) := ∑ j∈range 51, fc A j*max (kt A j-r) 0^2
def df (A : ℕ) (r : ℝ) := ∑ j∈range 51, fc A j*max (kt A j-r) 0
lemma dmax (x : ℝ) : HasDerivAt (fun x : ℝ => max x 0^2) (2*max x 0) x := …  -- left out, as it's much like another proof
lemma dff (A r) : HasDerivAt (ff A) (-2*df A r) r := by
  refine (HasDerivAt.fun_sum (u:=range 51) fun j _ => ((dmax _).comp r ((hasDerivAt_id' r).const_sub (kt A j))).const_mul (fc A j)).congr_deriv ?_
  --> ⊢ ∑ i ∈ range 51, fc A i * (2 * max (kt A i - r) 0 * -1) = -2 * df A r
  rw [df,mul_sum]; /-> ⊢ ∑ i ∈ range 51, fc A i * (2 * max (kt A i - r) 0 * -1) = ∑ i ∈ range 51, -2 * (fc A i * max (kt A i - r) 0) -/ sr
@[fun_prop] lemma cff (A) : ContDiff ℝ 1 (ff A) := contDiff_one_iff_deriv.2 ⟨fun r => (dff A r).differentiableAt,by rw [funext fun r => (dff A r).deriv]; unfold df; /-> ⊢ Continuous fun r => -2 * ∑ j ∈ range 51, fc A j * max (kt A j - r) 0 -/ fun_prop⟩
lemma grid {r : ℝ} (h : 0≤ r) (m : ℕ) (l : r*50000< m) : ∃ i< m, 0≤ gr i ∧ gr i≤ r ∧ r≤ gr (i+1) := by
  have p : 0≤ r*50000 := by positivity
  refine ⟨⌊r*50000⌋₊,(Nat.floor_lt p).2 l,?_,?_,?_⟩ <;> unfold gr <;> push_cast
  --> ⊢ 0 ≤ ↑⌊r * 50000⌋₊ / 50000
  · positivity
  --> ⊢ ↑⌊r * 50000⌋₊ / 50000 ≤ r
  · linarith [Nat.floor_le p]
  --> ⊢ r ≤ (↑⌊r * 50000⌋₊ + 1) / 50000
  · linarith [Nat.lt_floor_add_one (r*50000)]
lemma btww (c : ℝ) {a b x : ℝ} (h : x≤ a) (k : b≤ x) : min (c*a) (c*b)≤ c*x ∧ c*x≤ max (c*a) (c*b) := by
  rw [min_le_iff,le_max_iff]; rcases le_total 0 c with l|l
  --> l : 0 ≤ c  ⊢ (c * a ≤ c * x ∨ c * b ≤ c * x) ∧ (c * x ≤ c * a ∨ c * x ≤ c * b)
  · exact ⟨.inr (by nlinarith),.inl (by nlinarith)⟩
  --> l : c ≤ 0  ⊢ (c * a ≤ c * x ∨ c * b ≤ c * x) ∧ (c * x ≤ c * a ∨ c * x ≤ c * b)
  · exact ⟨.inl (by nlinarith),.inr (by nlinarith)⟩
lemma ovm {p q r s : ℝ} (a : 0< p) (b : 0< q) (h : 0≤ r) (l : r≤ s) : ov p q (s^2)≤ ov p q (r^2) := by
  simp only [ov,neg_mul]; /-> ⊢ (√π / √(p + q)) ^ 3 * rexp (-(p * q / (p + q) * s ^ 2)) ≤ (√π / √(p + q)) ^ 3 * rexp (-(p * q / (p + q) * r ^ 2)) -/ gcongr
lemma phm (F : Facts) (A : Fin 9) {r s : ℝ} (h : 0≤ r) (l : r≤ s) : ph A s≤ ph A r := by
  refine sum_le_sum fun k m => ?_
  --> k : ℕ;  m : k ∈ range 7
  --> ⊢ kc k * kd (↑A) k * ov (ka k) (kb (↑A) k) (s ^ 2) ≤ kc k * kd (↑A) k * ov (ka k) (kb (↑A) k) (r ^ 2)
  have a := F.1 k (mem_range.1 m); have b := F.2.1 A A.2 k (mem_range.1 m)
  --> a : 0 < ka k ∧ 0 ≤ kc k;  b : 0 < kb (↑A) k ∧ 0 ≤ kd (↑A) k
  exact mul_le_mul_of_nonneg_left (ovm a.1 b.1 h l) (mul_nonneg a.2 b.2)
lemma ph0 (F : Facts) (A : Fin 9) (r) : 0≤ ph A r := by
  refine sum_nonneg fun k m => ?_
  --> k : ℕ;  m : k ∈ range 7  ⊢ 0 ≤ kc k * kd (↑A) k * ov (ka k) (kb (↑A) k) (r ^ 2)
  have a := (F.1 k (mem_range.1 m)).2; have b := (F.2.1 A A.2 k (mem_range.1 m)).2
  --> a : 0 ≤ kc k;  b : 0 ≤ kd (↑A) k
  unfold ov; /-> ⊢ 0 ≤ kc k * kd (↑A) k * ((√π / √(ka k + kb (↑A) k)) ^ 3 * rexp (-(ka k * kb (↑A) k / (ka k + kb (↑A) k)) * r ^ 2)) -/ positivity
lemma wle (F : Facts) {r : ℝ} (h : 0< r) : ww r≤1/r := by
  obtain ⟨a,-,-,-,-,b,c,-⟩ := F
  --> a : ∀ k < 7, 0 < ka k ∧ 0 ≤ kc k;  b : ∀ i < 5000000, gr (i + 1) * ww (gr i) ≤ 1
  --> c : (∀ k < 7, 1 ≤ ka k * 5000) ∧ 100 * ww 100 ≤ 1
  rw [le_div_iff₀' h]
  --> ⊢ r * ww r ≤ 1
  rcases lt_or_ge r 100 with l|l
  --> l : r < 100
  · obtain ⟨i,m,p,q,s⟩ := grid h.le 5000000 (by push_cast; /-> ⊢ r * 50000 < 5000000 -/ linarith)
    --> i : ℕ;  m : i < 5000000;  p : 0 ≤ gr i;  q : gr i ≤ r;  s : r ≤ gr (i + 1)
    have : ww r≤ ww (gr i) := sum_le_sum fun k m => by
      --> k : ℕ;  m : k ∈ range 7  ⊢ kc k * ov (ka k) (ka k) (r ^ 2) ≤ kc k * ov (ka k) (ka k) (gr i ^ 2)
      have a := a k (mem_range.1 m)
      --> a : 0 < ka k ∧ 0 ≤ kc k
      exact mul_le_mul_of_nonneg_left (ovm a.1 a.1 p q) a.2
    have := b i m
    --> this : gr (i + 1) * ww (gr i) ≤ 1
    rcases le_total 0 (ww (gr i)) with z|z <;> nlinarith
  --> l : 100 ≤ r
  refine le_trans ?_ c.2
  --> ⊢ r * ww r ≤ 100 * ww 100
  simp only [ww,mul_sum,ov]; refine sum_le_sum fun k m => ?_
  --> k : ℕ;  m : k ∈ range 7
  --> ⊢ r * (kc k * ((√π / √(ka k + ka k)) ^ 3 * rexp (-(ka k * ka k / (ka k + ka k)) * r ^ 2))) ≤ 100 * (kc k * ((√π / √(ka k + ka k)) ^ 3 * rexp (-(ka k * ka k / (ka k + ka k)) * 100 ^ 2)))
  obtain ⟨p,q⟩ := a k (mem_range.1 m); have c := c.1 k (mem_range.1 m)
  --> p : 0 < ka k;  q : 0 ≤ kc k;  c : 1 ≤ ka k * 5000
  rw [show ka k*ka k/(ka k+ka k)=ka k/2 by field_simp; /-> ⊢ 2 = 1 + 1 -/ ring]
  --> ⊢ r * (kc k * ((√π / √(ka k + ka k)) ^ 3 * rexp (-(ka k / 2) * r ^ 2))) ≤ 100 * (kc k * ((√π / √(ka k + ka k)) ^ 3 * rexp (-(ka k / 2) * 100 ^ 2)))
  have e : r≤100*exp (ka k/2*(r^2-100^2)) := by
    have : 0≤ r^2-100^2 := by nlinarith
    nlinarith [add_one_le_exp (ka k/2*(r^2-100^2)),mul_le_mul_of_nonneg_right c this,sq_nonneg (r-100)]
  refine (mul_le_mul_of_nonneg_right e (by positivity)).trans_eq ?_
  --> ⊢ 100 * rexp (ka k / 2 * (r ^ 2 - 100 ^ 2)) * … = …
  rw [show -(ka k/2)*100^2=ka k/2*(r^2-100^2)+ -(ka k/2)*r^2 by ring,exp_add]; /-> ⊢ … = 100 * (kc k * ((√π / √(ka k + ka k)) ^ 3 * (rexp (ka k / 2 * (r ^ 2 - 100 ^ 2)) * rexp (-(ka k / 2) * r ^ 2)))) -/ ring
lemma tail (F : Facts) (A : Fin 9) {l r p : ℝ} (h : 0< l) (k : l≤ r) (o : rad A≤ r) (P : p≤ ph A r) : tl A l p≤ ph A r-Z A/r := by
  have ⟨_,_,a,_,_,_,_,b,_⟩ := F
  --> left✝⁵ : ∀ k < 7, 0 < ka k ∧ 0 ≤ kc k;  left✝⁴ : ∀ A < 9, ∀ k < 7, 0 < kb A k ∧ 0 ≤ kd A k
  --> a : ∀ A < 9, 0 < rad A ∧ rad A ≤ 2 ∧ 0 ≤ zz A ∧ 0 ≤ Z A;  left✝³ : ∀ A < 9, ∀ j < 51, kt A j ≤ rad A
  --> left✝² : ∀ A < 9, ∀ B < 9, A = B ∨ rad A + rad B ≤ dd A B
  --> left✝¹ : ∀ i < 5000000, gr (i + 1) * ww (gr i) ≤ 1
  --> left✝ : (∀ k < 7, 1 ≤ ka k * 5000) ∧ 100 * ww 100 ≤ 1
  --> b : ∀ A < 9, ∀ i < 500000, gr (i + 1) < rad A ∨ 3 * rad A < gr i ∨ Z A - zz A ≤ gr i * ph A (gr (i + 1))
  --> right✝ : (∀ B < 9, ∀ i < 104000, 0 ≤ fl B (gl i) (gh i) ∧ Z B ≤ fl B (gl i) (gh i) + mm (gl i) (gh i) (qq B (gl i) (gh i))) ∧ mu ≤ ∑ A ∈ range 9, -(Z A / 8) ∧ -490.3896 ≤ 32 * mu + nr - 16 * ww 0 - cc / 2 ∧ (∀ a < n, 0 < ex a) ∧ (∀ i < 16, 0 < nm i) ∧ e1 - e2 + e4 + nr < -207.6968 ∧ (∀ A < 9, 1 ≤ 100 * rad A) ∧ True
  obtain ⟨r0,r2,z,Z0⟩ := a A A.2
  --> r0 : 0 < rad ↑A;  r2 : rad ↑A ≤ 2;  z : 0 ≤ zz ↑A;  Z0 : 0 ≤ Z ↑A
  have rp := h.trans_le k
  --> rp : 0 < r
  refine max_le (by gcongr) ?_
  --> ⊢ min (-(zz ↑A / l)) (p - Z ↑A / (3 * rad ↑A)) ≤ ph (↑A) r - Z ↑A / r
  rcases le_total (3*rad A) r with c|c
  --> c : 3 * rad ↑A ≤ r
  · exact min_le_of_right_le (by gcongr)
  --> c : r ≤ 3 * rad ↑A
  obtain ⟨i,m,u,v,w⟩ := grid rp.le 500000 (by push_cast; /-> ⊢ r * 50000 < 500000 -/ linarith)
  --> i : ℕ;  m : i < 500000;  u : 0 ≤ gr i;  v : gr i ≤ r;  w : r ≤ gr (i + 1)
  rcases b A A.2 i m with b|b|b
  --> b : gr (i + 1) < rad ↑A
  · linarith
  --> b : 3 * rad ↑A < gr i
  · linarith
  --> b : Z ↑A - zz ↑A ≤ gr i * ph (↑A) (gr (i + 1))
  have := b.trans (mul_le_mul v (phm F A rp.le w) (ph0 F A _) rp.le)
  --> this : Z ↑A - zz ↑A ≤ r * ph (↑A) r
  rw [←div_le_iff₀' rp,sub_div] at this
  --> this : Z ↑A / r - zz ↑A / r ≤ ph (↑A) r
  have : zz A/r≤ zz A/l := by gcongr
  exact min_le_of_left_le (by linarith)
def loc (A : ℕ) (r : ℝ) := ff A r/r-max (df A r) 0-ff A r^2/2
lemma van (F : Facts) (A : Fin 9) {r} (h : rad A≤ r) : ff A r=0 ∧ df A r=0 := by
  constructor <;> refine sum_eq_zero fun j m => ?_ <;> simp [(F.2.2.2.1 A A.2 j (mem_range.1 m)).trans h]
lemma fb (A) {a b r : ℝ} (h : a≤ r) (k : r≤ b) : fl A a b≤ ff A r ∧ ff A r≤ fu A a b ∧ df A r≤ du A a b :=
  ⟨sum_le_sum fun _ _ => (btww _ (by gcongr) (by gcongr)).1,sum_le_sum fun _ _ => (btww _ (by gcongr) (by gcongr)).2,sum_le_sum fun _ _ => (btww _ (by gcongr) (by gcongr)).2⟩
lemma grid2 {r : ℝ} (h : 0 ≤ r) (l : r < 10) : ∃ i < 104000, 0 ≤ gl i ∧ gl i ≤ r ∧ r ≤ gh i := by
  by_cases c : r < 2
  --> c : r < 2
  · obtain ⟨i,m,u,v,w⟩ := grid h 100000 (by push_cast; /-> ⊢ r * 50000 < 100000 -/ linarith)
    --> i : ℕ;  m : i < 100000;  u : 0 ≤ gr i;  v : gr i ≤ r;  w : r ≤ gr (i + 1)
    refine ⟨i+4000,by omega,?_⟩
    --> ⊢ 0 ≤ gl (i + 4000) ∧ gl (i + 4000) ≤ r ∧ r ≤ gh (i + 4000)
    simp only [gh,gl,if_neg (show ¬i+4000 < 4000 by omega),gr] at *
    --> u : 0 ≤ ↑i / 50000;  v : ↑i / 50000 ≤ r;  w : r ≤ ↑(i + 1) / 50000
    --> ⊢ 0 ≤ ↑(i + 4000) / 50000 - 8e-2 ∧ ↑(i + 4000) / 50000 - 8e-2 ≤ r ∧ r ≤ ↑(i + 4000) / 50000 - 8e-2 + 2e-5
    push_cast at *
    --> w : r ≤ (↑i + 1) / 50000
    --> ⊢ 0 ≤ (↑i + 4000) / 50000 - 8e-2 ∧ (↑i + 4000) / 50000 - 8e-2 ≤ r ∧ r ≤ (↑i + 4000) / 50000 - 8e-2 + 2e-5
    refine ⟨?_,?_,?_⟩ <;> linarith
  --> c : ¬r < 2
  · obtain ⟨i,m,u,v,w⟩ := grid (r:=(r-2)/100) (by linarith) 4000 (by push_cast; /-> ⊢ (r - 2) / 100 * 50000 < 4000 -/ linarith)
    --> i : ℕ;  m : i < 4000;  u : 0 ≤ gr i;  v : gr i ≤ (r - 2) / 100;  w : (r - 2) / 100 ≤ gr (i + 1)
    refine ⟨i,by omega,?_⟩
    --> ⊢ 0 ≤ gl i ∧ gl i ≤ r ∧ r ≤ gh i
    simp only [gh,gl,if_pos m,gr] at *
    --> u : 0 ≤ ↑i / 50000;  v : ↑i / 50000 ≤ (r - 2) / 100;  w : (r - 2) / 100 ≤ ↑(i + 1) / 50000
    --> ⊢ 0 ≤ 100 * (↑(i + 1000) / 50000) ∧ 100 * (↑(i + 1000) / 50000) ≤ r ∧ r ≤ 100 * (↑(i + 1000) / 50000) + 2e-3
    push_cast at *
    --> w : (r - 2) / 100 ≤ (↑i + 1) / 50000
    --> ⊢ 0 ≤ 100 * ((↑i + 1000) / 50000) ∧ 100 * ((↑i + 1000) / 50000) ≤ r ∧ r ≤ 100 * ((↑i + 1000) / 50000) + 2e-3
    refine ⟨?_,?_,?_⟩ <;> linarith
lemma f0 (F : Facts) (A : Fin 9) {r} (h : 0≤ r) : 0≤ ff A r := by
  rcases le_total (rad A) r with c|c
  --> c : rad ↑A ≤ r
  · exact (van F A c).1.ge
  --> c : r ≤ rad ↑A
  obtain ⟨i,m,u,v,w⟩ := grid2 h (by linarith [(F.2.2.1 A A.2).2.1])
  --> i : ℕ;  m : i < 104000;  u : 0 ≤ gl i;  v : gl i ≤ r;  w : r ≤ gh i
  exact (F.2.2.2.2.2.2.2.2.1 A A.2 i m).1.trans (fb A v w).1
lemma radial (F : Facts) (r : Fin 9 → ℝ) (p : ∀ A, 0< r A) (t : ∀ A B : Fin 9, dd A B≤ r A+r B ∧ r A≤ dd A B+r B) : (∃ B, ∀ A : Fin 9, A≠B → ff A (r A)=0) ∧ mu≤∑ A : Fin 9, (ph A (r A)-Z A/r A+loc A (r A)) := by
  have ⟨_,_,a,_,s,_,_,_,c,far,_⟩ := F
  --> left✝⁵ : ∀ k < 7, 0 < ka k ∧ 0 ≤ kc k;  left✝⁴ : ∀ A < 9, ∀ k < 7, 0 < kb A k ∧ 0 ≤ kd A k
  --> a : ∀ A < 9, 0 < rad A ∧ rad A ≤ 2 ∧ 0 ≤ zz A ∧ 0 ≤ Z A;  left✝³ : ∀ A < 9, ∀ j < 51, kt A j ≤ rad A
  --> s : ∀ A < 9, ∀ B < 9, A = B ∨ rad A + rad B ≤ dd A B
  --> left✝² : ∀ i < 5000000, gr (i + 1) * ww (gr i) ≤ 1
  --> left✝¹ : (∀ k < 7, 1 ≤ ka k * 5000) ∧ 100 * ww 100 ≤ 1
  --> left✝ : ∀ A < 9, ∀ i < 500000, gr (i + 1) < rad A ∨ 3 * rad A < gr i ∨ Z A - zz A ≤ gr i * ph A (gr (i + 1))
  --> c : ∀ B < 9, ∀ i < 104000, 0 ≤ fl B (gl i) (gh i) ∧ Z B ≤ fl B (gl i) (gh i) + mm (gl i) (gh i) (qq B (gl i) (gh i))
  --> far : mu ≤ ∑ A ∈ range 9, -(Z A / 8)
  --> right✝ : -490.3896 ≤ 32 * mu + nr - 16 * ww 0 - cc / 2 ∧ (∀ a < n, 0 < ex a) ∧ (∀ i < 16, 0 < nm i) ∧ e1 - e2 + e4 + nr < -207.6968 ∧ (∀ A < 9, 1 ≤ 100 * rad A) ∧ True
  obtain ⟨B,b⟩ := Finite.exists_min fun A : Fin 9 => r A-rad A
  --> B : Fin 9;  b : ∀ (x : Fin 9), r B - rad ↑B ≤ r x - rad ↑x
  have o (A : Fin 9) (e : A≠B) : rad A≤ r A := by
    linarith [(s A A.2 B B.2).resolve_left (Fin.val_ne_of_ne e),b A,(t A B).1]
  refine ⟨⟨B,fun A e => (van F A (o A e)).1⟩,?_⟩
  --> ⊢ mu ≤ ∑ A, (ph (↑A) (r A) - Z ↑A / r A + loc (↑A) (r A))
  rcases le_or_gt 10 (r B) with l|l
  --> l : 10 ≤ r B
  · rw [sum_range] at far
    --> far : mu ≤ ∑ i, -(Z ↑i / 8)
    refine far.trans (sum_le_sum fun A _ => ?_)
    --> A : Fin 9;  x✝ : A ∈ univ  ⊢ -(Z ↑A / 8) ≤ ph (↑A) (r A) - Z ↑A / r A + loc (↑A) (r A)
    obtain ⟨a0,a2,_,z⟩ := a A A.2
    --> a0 : 0 < rad ↑A;  a2 : rad ↑A ≤ 2;  left✝ : 0 ≤ zz ↑A;  z : 0 ≤ Z ↑A
    have e : 8≤ r A := by linarith [b A,(a B B.2).2.1]
    have v := van F A (r:=r A) (by linarith)
    --> v : ff (↑A) (r A) = 0 ∧ df (↑A) (r A) = 0
    have : Z A/r A≤ Z A/8 := by gcongr
    have : loc A (r A)=0 := by simp [loc,v]
    linarith [ph0 F A (r A)]
  --> l : r B < 10
  obtain ⟨i,m,u,v,w⟩ := grid2 (p B).le (by linarith)
  --> i : ℕ;  m : i < 104000;  u : 0 ≤ gl i;  v : gl i ≤ r B;  w : r B ≤ gh i
  have c := (c B B.2 i m).2
  --> c : Z ↑B ≤ fl (↑B) (gl i) (gh i) + mm (gl i) (gh i) (qq (↑B) (gl i) (gh i))
  obtain ⟨f1,f2,f3⟩ := fb B v w
  --> f1 : fl (↑B) (gl i) (gh i) ≤ ff (↑B) (r B);  f2 : ff (↑B) (r B) ≤ fu (↑B) (gl i) (gh i)
  --> f3 : df (↑B) (r B) ≤ du (↑B) (gl i) (gh i)
  have q : (Z B-ff B (r B))/r B≤ qq B (gl i) (gh i) := by
    have := (btww (qq B (gl i) (gh i)) w v).1
    --> this : min (qq (↑B) (gl i) (gh i) * gh i) (qq (↑B) (gl i) (gh i) * gl i) ≤ qq (↑B) (gl i) (gh i) * r B
    rw [mm,min_comm,mul_comm (gl i),mul_comm (gh i)] at c
    --> c : Z ↑B ≤ fl (↑B) (gl i) (gh i) + min (qq (↑B) (gl i) (gh i) * gh i) (qq (↑B) (gl i) (gh i) * gl i)
    rw [div_le_iff₀ (p B)]; /-> ⊢ Z ↑B - ff (↑B) (r B) ≤ qq (↑B) (gl i) (gh i) * r B -/ linarith
  rw [qq,sum_range,←add_sum_erase _ _ (mem_univ B),if_pos rfl,sub_div] at q
  --> q : Z ↑B / r B - ff (↑B) (r B) / r B ≤ ph (↑B) (gh i) - max (du (↑B) (gl i) (gh i)) 0 - fu (↑B) (gl i) (gh i) ^ 2 / 2 - mu + (0 + ∑ x ∈ univ.erase B, if ↑x = ↑B then 0 else tl (↑x) (max (dd ↑x ↑B - gh i) (gl i - rad ↑B + rad ↑x)) (ph (↑x) (dd ↑x ↑B + gh i)))
  rw [←add_sum_erase _ _ (mem_univ B)]
  --> ⊢ mu ≤ ph (↑B) (r B) - Z ↑B / r B + loc (↑B) (r B) + ∑ x ∈ univ.erase B, (ph (↑x) (r x) - Z ↑x / r x + loc (↑x) (r x))
  have : (∑ A∈univ.erase B, if A.val=B.val then 0 else tl A (max (dd A B-gh i) (gl i-rad B+rad A)) (ph A (dd A B+gh i)))≤∑ A∈univ.erase B, (ph A (r A)-Z A/r A+loc A (r A)) := by
    refine sum_le_sum fun A e => ?_
    --> A : Fin 9;  e : A ∈ univ.erase B
    --> ⊢ (if ↑A = ↑B then 0 else …) ≤ ph (↑A) (r A) - Z ↑A / r A + loc (↑A) (r A)
    have e := ne_of_mem_erase e
    --> e : A ≠ B
    rw [if_neg (Fin.val_ne_of_ne e),show loc A (r A)=0 by simp [loc,van F A (o A e)],add_zero]
    --> ⊢ … ≤ ph (↑A) (r A) - Z ↑A / r A
    refine tail F A ?_ (max_le (by linarith [(t A B).1]) (by linarith [b A])) (o A e) (phm F A (p A).le (by linarith [(t A B).2]))
    --> ⊢ 0 < max (dd ↑A ↑B - gh i) (gl i - rad ↑B + rad ↑A)
    have : gh i ≤ gl i+1/500 := by unfold gh; /-> ⊢ (gl i + if i < 4000 then 2e-3 else 2e-5) ≤ gl i + 1 / 500 -/ split_ifs <;> norm_num
    linarith [F.2.2.2.2.2.2.2.2.2.2.2.2.2.2.1 A A.2,(s A A.2 B B.2).resolve_left (Fin.val_ne_of_ne e),le_max_left (dd A B-gh i) (gl i-rad B+rad A),le_max_right (dd A B-gh i) (gl i-rad B+rad A)]
  rw [loc]
  --> ⊢ mu ≤ ph (↑B) (r B) - Z ↑B / r B + (ff (↑B) (r B) / r B - max (df (↑B) (r B)) 0 - ff (↑B) (r B) ^ 2 / 2) + …
  linarith [phm F B (p B).le w,max_le_max_right 0 f3,pow_le_pow_left₀ (f0 F B (p B).le) f2 2]
def ro (e : ℝ) (A : Fin 9) (y : Space) := √(‖y-R A‖^2+e)
def fi (e : ℝ) (A : Fin 9) (k : Fin 3) (y : Space) := ff A (ro e A y)/ro e A y*(y k-R A k)
section
variable {e : ℝ} (h : 0< e)
include h
lemma rp (A y) : 0< ro e A y := by unfold ro; /-> ⊢ 0 < √(‖y - R A‖ ^ 2 + e) -/ positivity
lemma rs (A y) : ro e A y^2=‖y-R A‖^2+e := sq_sqrt (by positivity)
lemma rl (A y) : ‖y-R A‖≤ ro e A y := le_sqrt_of_sq_le (by linarith)
lemma fic (A k) : ContDiff ℝ 1 (fi e A k) := by
  have : ContDiff ℝ 1 (ro e A) := (((contDiff_id.sub contDiff_const).norm_sq ℝ).add contDiff_const).sqrt fun y => by positivity
  exact (((cff A).comp this).div this fun y => (rp h A y).ne').mul (by fun_prop)
lemma fid (A k y) : fderiv ℝ (fi e A k) y (EuclideanSpace.single k 1)=ff A (ro e A y)/ro e A y+(-2*df A (ro e A y)-ff A (ro e A y)/ro e A y)*((y k-R A k)^2/ro e A y^2) := by
  have p := rp h A y
  --> p : 0 < ro e A y
  have d : HasFDerivAt (ro e A) _ y := ((((hasFDerivAt_id y).sub_const (R A)).norm_sq).add_const e).sqrt (by positivity)
  --> d : HasFDerivAt (ro e A) ((1 / (2 * √(‖id y - R A‖ ^ 2 + e))) • 2 • (innerSL ℝ) (id y - R A) ∘SL ContinuousLinearMap.id ℝ Space) y
  have d2 : HasFDerivAt (fi e A k) _ y := (((dff A _).div (hasDerivAt_id' _) p.ne').comp_hasFDerivAt y d).mul ((EuclideanSpace.proj (𝕜:=ℝ) k).hasFDerivAt.sub_const (R A k))
  --> d2 : HasFDerivAt (fi e A k) (((ff ↑A / fun x => x) ∘ ro e A) y • EuclideanSpace.proj k + (y.ofLp k - (R A).ofLp k) • ((-2 * df (↑A) (ro e A y) * ro e A y - ff (↑A) (ro e A y) * 1) / ro e A y ^ 2) • (1 / (2 * √(‖id y - R A‖ ^ 2 + e))) • 2 • (innerSL ℝ) (id y - R A) ∘SL ContinuousLinearMap.id ℝ Space) y
  rw [d2.fderiv]; simp [EuclideanSpace.inner_single_right,show √(‖y-R A‖^2+e)=ro e A y from rfl]; /-> ⊢ (y.ofLp k - (R A).ofLp k) * ((-(2 * df (↑A) (ro e A y) * ro e A y) - ff (↑A) (ro e A y)) / ro e A y ^ 2 * ((ro e A y)⁻¹ * 2⁻¹ * (2 * (y.ofLp k - (R A).ofLp k)))) = (-(2 * df (↑A) (ro e A y)) - ff (↑A) (ro e A y) / ro e A y) * … -/ field_simp
lemma field (F : Facts) (y) : mu+1/2*∑ k, ((∑ A, fi e A k y)^2-fderiv ℝ (fun y => ∑ A, fi e A k y) y (EuclideanSpace.single k 1))+∑ A : Fin 9, Z A*(1/ro e A y)≤∑ A : Fin 9, ph A ‖y-R A‖ := by
  obtain ⟨⟨B,b⟩,m⟩ := radial F (ro e · y) (rp h · y) (fun A B => by
    --> A B : Fin 9  ⊢ dd ↑A ↑B ≤ ro e A y + ro e B y ∧ ro e A y ≤ dd ↑A ↑B + ro e B y
    rw [ddR]; constructor
    --> ⊢ ‖R A - R B‖ ≤ ro e A y + ro e B y
    · linarith [norm_sub_le_norm_sub_add_norm_sub (R A) y (R B),norm_sub_rev y (R A),rl h A y,rl h B y]
    --> ⊢ ro e A y ≤ ‖R A - R B‖ + ro e B y
    have t := norm_sub_le_norm_sub_add_norm_sub y (R B) (R A)
    --> t : ‖y - R A‖ ≤ ‖y - R B‖ + ‖R B - R A‖
    rw [norm_sub_rev (R B)] at t
    --> t : ‖y - R A‖ ≤ ‖y - R B‖ + ‖R A - R B‖
    refine sqrt_le_iff.2 ⟨by have := rp h B y; positivity,?_⟩
    --> ⊢ ‖y - R A‖ ^ 2 + e ≤ (‖R A - R B‖ + ro e B y) ^ 2
    nlinarith [pow_le_pow_left₀ (norm_nonneg _) t 2,rs h B y,mul_le_mul_of_nonneg_left (rl h B y) (norm_nonneg (R A-R B))])
  --> m : mu ≤ ∑ A, (ph (↑A) (ro e A y) - Z ↑A / ro e A y + loc (↑A) (ro e A y));  B : Fin 9
  --> b : ∀ (A : Fin 9), A ≠ B → ff (↑A) (ro e A y) = 0
  have s (k) : (∑ A, fi e A k y)^2=∑ A, fi e A k y^2 := by
    rw [Fintype.sum_eq_single B,Fintype.sum_eq_single B] <;> intro A a <;> simp [fi,b A a]
  simp only [s,fderiv_fun_sum fun A _ => (fic h A _).differentiable one_ne_zero y,ContinuousLinearMap.sum_apply,←sum_sub_distrib]
  --> ⊢ mu + 1 / 2 * ∑ x, ∑ x_1, (fi e x_1 x y ^ 2 - (fderiv ℝ (fi e x_1 x) y) (EuclideanSpace.single x 1)) + ∑ A, Z ↑A * (1 / ro e A y) ≤ ∑ A, ph ↑A ‖y - R A‖
  grw [m]; rw [sum_comm,mul_sum,←sum_add_distrib,←sum_add_distrib]
  --> ⊢ ∑ x, (ph (↑x) (ro e x y) - Z ↑x / ro e x y + loc (↑x) (ro e x y) + 1 / 2 * ∑ x_1, (fi e x x_1 y ^ 2 - (fderiv ℝ (fi e x x_1) y) (EuclideanSpace.single x_1 1)) + Z ↑x * (1 / ro e x y)) ≤ ∑ A, ph ↑A ‖y - R A‖
  refine sum_le_sum fun A _ => ?_
  --> A : Fin 9;  x✝ : A ∈ univ
  --> ⊢ ph (↑A) (ro e A y) - Z ↑A / ro e A y + loc (↑A) (ro e A y) + 1 / 2 * ∑ x, (fi e A x y ^ 2 - (fderiv ℝ (fi e A x) y) (EuclideanSpace.single x 1)) + Z ↑A * (1 / ro e A y) ≤ ph ↑A ‖y - R A‖
  have p := rp h A y
  --> p : 0 < ro e A y
  have t : ‖y-R A‖^2/ro e A y^2≤1 := by rw [div_le_one (by positivity),rs h]; /-> ⊢ ‖y - R A‖ ^ 2 ≤ ‖y - R A‖ ^ 2 + e -/ linarith
  have t0 : 0≤‖y-R A‖^2/ro e A y^2 := by positivity
  simp only [ns,Fin.sum_univ_three,PiLp.sub_apply] at t t0
  --> t : ((y.ofLp 0 - (R A).ofLp 0) ^ 2 + (y.ofLp 1 - (R A).ofLp 1) ^ 2 + (y.ofLp 2 - (R A).ofLp 2) ^ 2) / ro e A y ^ 2 ≤ 1
  --> t0 : 0 ≤ ((y.ofLp 0 - (R A).ofLp 0) ^ 2 + (y.ofLp 1 - (R A).ofLp 1) ^ 2 + (y.ofLp 2 - (R A).ofLp 2) ^ 2) / ro e A y ^ 2
  have a := mul_le_mul (le_max_left (df A (ro e A y)) 0) t t0 (le_max_right _ _)
  --> a : df (↑A) (ro e A y) * (((y.ofLp 0 - (R A).ofLp 0) ^ 2 + (y.ofLp 1 - (R A).ofLp 1) ^ 2 + (y.ofLp 2 - (R A).ofLp 2) ^ 2) / ro e A y ^ 2) ≤ max (df (↑A) (ro e A y)) 0 * 1
  have b := mul_le_mul_of_nonneg_left t (div_nonneg (f0 F A p.le) p.le)
  --> b : ff (↑A) (ro e A y) / ro e A y * (((y.ofLp 0 - (R A).ofLp 0) ^ 2 + (y.ofLp 1 - (R A).ofLp 1) ^ 2 + (y.ofLp 2 - (R A).ofLp 2) ^ 2) / ro e A y ^ 2) ≤ ff (↑A) (ro e A y) / ro e A y * 1
  have c := mul_le_mul_of_nonneg_left t (sq_nonneg (ff A (ro e A y)))
  --> c : ff (↑A) (ro e A y) ^ 2 * (((y.ofLp 0 - (R A).ofLp 0) ^ 2 + (y.ofLp 1 - (R A).ofLp 1) ^ 2 + (y.ofLp 2 - (R A).ofLp 2) ^ 2) / ro e A y ^ 2) ≤ ff (↑A) (ro e A y) ^ 2 * 1
  simp only [fid h]; simp only [fi,loc,Fin.sum_univ_three]
  linear_combination a+b/2+c/2+phm F A (norm_nonneg _) (rl h A y)
end
lemma gs {ι κ : Type} [Fintype ι] [Fintype κ] (c p : ι → ℝ) (a : ι → Space) (d q : κ → ℝ) (b : κ → Space) (h : ∀ i, 0< p i) (k : ∀ i, 0< q i) : HI (fun y => (∑ i, c i*ga (p i) (a i) y)*∑ j, d j*ga (q j) (b j) y) (∑ i, ∑ j, c i*d j*ov (p i) (q j) (‖a i-b j‖^2)) :=
  (hsum fun i => hsum fun j => (go (add_pos (h i) (k j)) (a i) (b j)).cm (c i*d j)).cg (fun y => by rw [sum_mul_sum]; sr) rfl
lemma ons (F : Facts) (x : X) : 2*∑ i, ∑ A : Fin 9, ph A ‖x i-R A‖≤(∑ i, ∑ j, ww ‖x i-x j‖)+cc := by
  simp only [ph,ww,cc,sum_range,ddR]
  --> ⊢ 2 * ∑ x_1, ∑ A, ∑ i, kc ↑i * kd ↑A ↑i * ov (ka ↑i) (kb ↑A ↑i) (‖x x_1 - R A‖ ^ 2) ≤ ∑ x_1, ∑ j, ∑ i, kc ↑i * ov (ka ↑i) (ka ↑i) (‖x x_1 - x j‖ ^ 2) + ∑ i, kc ↑i * ∑ x, ∑ x_1, kd ↑x ↑i * kd ↑x_1 ↑i * ov (kb ↑x ↑i) (kb ↑x_1 ↑i) (‖R x - R x_1‖ ^ 2)
  simp only [sum_comm (t:=(univ:Finset (Fin 7)))]
  --> ⊢ 2 * ∑ y, ∑ x_1, ∑ x_2, kc ↑y * kd ↑x_2 ↑y * ov (ka ↑y) (kb ↑x_2 ↑y) (‖x x_1 - R x_2‖ ^ 2) ≤ ∑ y, ∑ x_1, ∑ x_2, kc ↑y * ov (ka ↑y) (ka ↑y) (‖x x_1 - x x_2‖ ^ 2) + …
  rw [mul_sum,←sum_add_distrib]; refine sum_le_sum fun k _ => ?_
  --> k : Fin 7;  x✝ : k ∈ univ
  --> ⊢ 2 * ∑ x_1, ∑ x_2, kc ↑k * kd ↑x_2 ↑k * ov (ka ↑k) (kb ↑x_2 ↑k) (‖x x_1 - R x_2‖ ^ 2) ≤ ∑ x_1, ∑ x_2, kc ↑k * ov (ka ↑k) (ka ↑k) (‖x x_1 - x x_2‖ ^ 2) + kc ↑k * ∑ x, ∑ x_1, kd ↑x ↑k * kd ↑x_1 ↑k * ov (kb ↑x ↑k) (kb ↑x_1 ↑k) (‖R x - R x_1‖ ^ 2)
  have a (_ : I) := (F.1 k k.2).1
  --> a : ∀ (x : I), 0 < ka ↑k
  have b (A : Fin 9) := (F.2.1 A A.2 k k.2).1
  --> b : ∀ (A : Fin 9), 0 < kb ↑A ↑k
  have u := (gs (fun _ => 1) _ x (fun A : Fin 9 => kd A k) _ R a b).cm 2
  --> u : HI (fun x_1 => 2 * ((∑ i, 1 * ga (ka ↑k) (x i) x_1) * ∑ j, kd ↑j ↑k * ga (kb ↑j ↑k) (R j) x_1)) (2 * ∑ i, ∑ j, 1 * kd ↑j ↑k * ov (ka ↑k) (kb ↑j ↑k) (‖x i - R j‖ ^ 2))
  have v := (gs (fun _ => 1) _ x (fun _ => 1) _ x a a).add (gs (fun A : Fin 9 => kd A k) _ R (fun A : Fin 9 => kd A k) _ R b b)
  --> v : HI (fun x_1 => (∑ i, 1 * ga (ka ↑k) (x i) x_1) * ∑ j, 1 * ga (ka ↑k) (x j) x_1 + (∑ i, kd ↑i ↑k * ga (kb ↑i ↑k) (R i) x_1) * ∑ j, kd ↑j ↑k * ga (kb ↑j ↑k) (R j) x_1) (∑ i, ∑ j, 1 * 1 * ov (ka ↑k) (ka ↑k) (‖x i - x j‖ ^ 2) + ∑ i, ∑ j, kd ↑i ↑k * kd ↑j ↑k * ov (kb ↑i ↑k) (kb ↑j ↑k) (‖R i - R j‖ ^ 2))
  have := integral_mono u.1 v.1 fun y => (fun a b : ℝ => (by nlinarith [sq_nonneg (a-b)] : 2*(a*b)≤ a*a+b*b)) _ _
  --> this : ∫ (x_1 : Space), 2 * ((∑ i, 1 * ga (ka ↑k) (x i) x_1) * ∑ j, kd ↑j ↑k * ga (kb ↑j ↑k) (R j) x_1) ≤ ∫ (x_1 : Space), (∑ i, 1 * ga (ka ↑k) (x i) x_1) * ∑ j, 1 * ga (ka ↑k) (x j) x_1 + (∑ i, kd ↑i ↑k * ga (kb ↑i ↑k) (R i) x_1) * ∑ j, kd ↑j ↑k * ga (kb ↑j ↑k) (R j) x_1
  rw [u.2,v.2] at this
  --> this : 2 * ∑ i, ∑ j, 1 * kd ↑j ↑k * ov (ka ↑k) (kb ↑j ↑k) (‖x i - R j‖ ^ 2) ≤ ∑ i, ∑ j, 1 * 1 * ov (ka ↑k) (ka ↑k) (‖x i - x j‖ ^ 2) + ∑ i, ∑ j, kd ↑i ↑k * kd ↑j ↑k * ov (kb ↑i ↑k) (kb ↑j ↑k) (‖R i - R j‖ ^ 2)
  have := mul_le_mul_of_nonneg_left this (F.1 k k.2).2
  --> this : kc ↑k * (2 * …) ≤ kc ↑k * (… + …)
  simp only [one_mul,mul_assoc,←mul_sum] at this ⊢; linarith
lemma aen (i j : I) : ∀ᵐ x : X, i≠j → x i≠x j := by
  by_cases e : i=j
  --> e : i = j
  · simp [e]
  --> e : ¬i = j
  let L : X →ₗ[ℝ] Space := LinearMap.proj (R:=ℝ) (φ:=fun _ : I => Space) i-LinearMap.proj j
  have := Measure.addHaar_submodule volume L.ker fun h => by
    --> h : L.ker = ⊤  ⊢ False
    have : ev i 0∈L.ker := h ▸ trivial
    simp [L,ev,Ne.symm e] at this
  --> this : volume ↑L.ker = 0
  filter_upwards [measure_eq_zero_iff_ae_notMem.1 this] with x h _
  --> x : X;  h : x ∉ ↑L.ker;  a✝ : i ≠ j
  simpa [L,sub_eq_zero] using h
section
variable {u : X → ℝ} (h : M.IsState u)
include h
lemma cs2 : HasCompactSupport fun x => u x^2 := h.2.1.comp_left (g:=fun t : ℝ => t^2) (by simp)
lemma ic {g : X → ℝ} (c : Continuous g) : Integrable fun x => g x*u x^2 :=
  (c.mul (h.1.continuous.pow 2)).integrable_of_hasCompactSupport (cs2 h).mul_left
lemma cd (v) : Continuous fun x => fderiv ℝ u x v := (h.1.continuous_fderiv (by simp)).clm_apply continuous_const
lemma ik (v) : Integrable fun x => fderiv ℝ u x v^2 :=
  (show Continuous (fun x => fderiv ℝ u x v^2) from (cd h v).pow 2).integrable_of_hasCompactSupport ((h.2.1.fderiv_apply ℝ v).comp_left (g:=fun t : ℝ => t^2) (by simp))
lemma ibp {g : X → ℝ} (c : ContDiff ℝ 1 g) (v) : ∃ z : X → ℝ, HI z 0 ∧ ∀ x, z x≤ fderiv ℝ u x v^2+(g x^2-fderiv ℝ g x v)*u x^2 := by
  have d := h.1.differentiable (by simp)
  --> d : Differentiable ℝ u
  have e (x) : fderiv ℝ (fun x => u x^2) x v=2*fderiv ℝ u x v*u x := by
    rw [((d x).hasFDerivAt.pow 2).fderiv]; simp; /-> ⊢ 2 * u x * (fderiv ℝ u x) v = 2 * (fderiv ℝ u x) v * u x -/ ring
  have a := ic h ((c.continuous_fderiv one_ne_zero).clm_apply (continuous_const (y:=v)))
  --> a : Integrable (fun x => (fderiv ℝ g x) v * u x ^ 2) volume
  have b : Integrable fun x => g x*fderiv ℝ (fun x => u x^2) x v := by
    simp only [e]; /-> ⊢ Integrable (fun x => g x * (2 * (fderiv ℝ u x) v * u x)) volume -/ exact (c.continuous.mul (((cd h v).const_mul 2).mul d.continuous)).integrable_of_hasCompactSupport h.2.1.mul_left.mul_left
  have := integral_mul_fderiv_eq_neg_fderiv_mul_of_integrable a b (ic h c.continuous) (fun x _ => c.differentiable one_ne_zero x) (fun x _ => (d x).pow 2)
  --> this : ∫ (x : X), g x * (fderiv ℝ (fun x => u x ^ 2) x) v = -∫ (x : X), (fderiv ℝ g x) v * u x ^ 2
  refine ⟨_,((HI.add ⟨b,this⟩ ⟨a,rfl⟩).cm (-1)).cg (fun _ => rfl) (by ring),fun x => ?_⟩
  --> x : X  ⊢ -1 * (g x * (fderiv ℝ (fun x => u x ^ 2) x) v + (fderiv ℝ g x) v * u x ^ 2) ≤ …
  simp only [e]; /-> ⊢ -1 * (g x * (2 * (fderiv ℝ u x) v * u x) + (fderiv ℝ g x) v * u x ^ 2) ≤ … -/ nlinarith [sq_nonneg (fderiv ℝ u x v+g x*u x)]
lemma iw {w g : X → ℝ} (c : Continuous g) (p : ∀ x, 0< g x) (i : Integrable fun x => w x*g x) : Integrable fun x => w x*u x^2 := by
  have C : Continuous fun x => u x^2*(g x)⁻¹ := (h.1.continuous.pow 2).mul (c.inv₀ fun x => (p x).ne')
  obtain ⟨B,b⟩ := C.bounded_above_of_compact_support (cs2 h).mul_right
  --> B : ℝ;  b : ∀ (x : X), ‖u x ^ 2 * (g x)⁻¹‖ ≤ B
  refine (i.mul_bdd C.aestronglyMeasurable (.of_forall b)).congr (.of_forall fun x => ?_)
  --> x : X  ⊢ (fun x => w x * g x * (u x ^ 2 * (g x)⁻¹)) x = (fun x => w x * u x ^ 2) x
  have := p x; dsimp only; /-> this : 0 < g x  ⊢ w x * g x * (u x ^ 2 * (g x)⁻¹) = w x * u x ^ 2 -/ field_simp
lemma i1 (i : I) (z) : Integrable fun x : X => 1/‖x i-z‖*u x^2 := by
  refine iw h (g:=fun x => ga 1 0 (x i)*∏ l, if l=i then 1 else ga 1 0 (x l)) ?_ ?_ ((hone i (fun _ => gi one_pos 0) (gc one_pos 0 z)).cg (fun x => by ring) rfl).1 <;> simp only [prod_ite,ga]
  --> ⊢ Continuous fun x => rexp (-1 * ‖x i - 0‖ ^ 2) * ((∏ x with x = i, 1) * ∏ x_1 with ¬x_1 = i, rexp (-1 * ‖x x_1 - 0‖ ^ 2))
  · fun_prop
  --> ⊢ ∀ (x : X), 0 < rexp (-1 * ‖x i - 0‖ ^ 2) * ((∏ x with x = i, 1) * ∏ x_1 with ¬x_1 = i, rexp (-1 * ‖x x_1 - 0‖ ^ 2))
  · intro x; /-> x : X -/ positivity
lemma i2 (i j : I) : Integrable fun x : X => 1/‖x j-x i‖*u x^2 := by
  by_cases e : j=i
  --> e : j = i
  · simp [e]
  --> e : ¬j = i
  refine iw h (g:=fun x => ga 1 0 (x i)*ga 1 0 (x j)*∏ l, if l=i ∨ l=j then 1 else ga 1 0 (x l)) ?_ ?_ ((htwo i j e (fun _ => gi one_pos 0) one_pos one_pos 0 0).cg (fun x => by ring) rfl).1 <;> simp only [prod_ite,ga]
  --> ⊢ Continuous fun x => rexp (-1 * ‖x i - 0‖ ^ 2) * rexp (-1 * ‖x j - 0‖ ^ 2) * ((∏ x with x = i ∨ x = j, 1) * ∏ x_1 with ¬(x_1 = i ∨ x_1 = j), rexp (-1 * ‖x x_1 - 0‖ ^ 2))
  · fun_prop
  --> ⊢ ∀ (x : X), 0 < rexp (-1 * ‖x i - 0‖ ^ 2) * rexp (-1 * ‖x j - 0‖ ^ 2) * ((∏ x with x = i ∨ x = j, 1) * ∏ x_1 with ¬(x_1 = i ∨ x_1 = j), rexp (-1 * ‖x x_1 - 0‖ ^ 2))
  · intro x; positivity
lemma lower (F : Facts) : 32*mu+nr-16*ww 0-cc/2≤ M.energy u := by
  have N : HI (fun x => u x^2) 1 := ⟨by simpa using ic h (continuous_const (y:=1)),h.2.2.2⟩
  let J (e : ℝ) (A : Fin 9) (i : I) := ∫ x : X, 1/ro e A (x i)*u x^2
  have V := hsum fun A : Fin 9 => (hsum fun i => ⟨i1 h i (R A),rfl⟩).cm (Z A)
  --> V : HI (fun x => ∑ i, Z ↑i * ∑ i_1, 1 / ‖x i_1 - R i‖ * u x ^ 2) (∑ i, Z ↑i * ∑ i_1, ∫ (x : X), 1 / ‖x i_1 - R i‖ * u x ^ 2)
  have E : HI (fun x => kinetic M.mass u x+M.potential x*u x^2) (M.energy u) := by
    refine ⟨(((hsum fun i => hsum fun k => ⟨ik h (ev i k),rfl⟩).cm (1/2)).add ((((hsum fun i => hsum fun j => ⟨i2 h i j,rfl⟩).cm (1/2)).sub V).add (N.cm nr)) |>.cg (fun x => ?_) rfl).1,rfl⟩
    --> x : X
    --> ⊢ … = 1 / 2 * ∑ i, ∑ i_1, (fderiv ℝ u x) (ev i i_1) ^ 2 + (1 / 2 * ∑ i, ∑ i_1, 1 / ‖x i_1 - x i‖ * u x ^ 2 - ∑ i, Z ↑i * ∑ i_1, 1 / ‖x i_1 - R i‖ * u x ^ 2 + nr * u x ^ 2)
    simp only [kin,pot,add_mul,sub_mul,mul_assoc,sum_mul]
  have B (e : ℝ) (p : 0< e) : 32*mu+nr-16*ww 0-cc/2+∑ A : Fin 9, Z A*∑ i, J e A i≤ M.energy u+∑ A : Fin 9, Z A*∑ i, ∫ x : X, 1/‖x i-R A‖*u x^2 := by
    have C (k) : ContDiff ℝ 1 fun y => ∑ A, fi e A k y := ContDiff.sum fun A _ => fic p A k
    choose z z0 zl using fun i k => ibp h (g:=fun x => ∑ A, fi e A k (x i)) ((C k).comp (contDiff_apply ℝ Space i)) (ev i k)
    --> z : I → Fin 3 → X → ℝ;  z0 : ∀ (i : I) (k : Fin 3), HI (z i k) 0
    --> zl : ∀ (i : I) (k : Fin 3) (x : X), z i k x ≤ (fderiv ℝ u x) (ev i k) ^ 2 + ((∑ A, fi e A k (x i)) ^ 2 - (fderiv ℝ (fun x => ∑ A, fi e A k (x i)) x) (ev i k)) * u x ^ 2
    have j (A i) : HI (fun x : X => 1/ro e A (x i)*u x^2) (J e A i) := ⟨ic h (continuous_const.div (by unfold ro; fun_prop) fun x => (rp p _ _).ne'),rfl⟩
    have L := ((N.cm (32*mu+nr-16*ww 0-cc/2)).add (hsum fun A : Fin 9 => (hsum (j A)).cm (Z A))).add ((hsum fun i => hsum (z0 i)).cm (1/2))
    --> L : HI (fun x => (32 * mu + nr - 16 * ww 0 - cc / 2) * u x ^ 2 + ∑ i, Z ↑i * ∑ i_1, 1 / ro e i (x i_1) * u x ^ 2 + 1 / 2 * ∑ i, ∑ i_1, z i i_1 x) ((32 * mu + nr - 16 * ww 0 - cc / 2) * 1 + ∑ i, Z ↑i * ∑ i_1, J e i i_1 + 1 / 2 * ∑ i, ∑ i, 0)
    have := integral_mono_ae L.1 (E.add V).1 (by
      --> ⊢ (fun x => (32 * mu + nr - 16 * ww 0 - cc / 2) * u x ^ 2 + ∑ i, Z ↑i * ∑ i_1, 1 / ro e i (x i_1) * u x ^ 2 + 1 / 2 * ∑ i, ∑ i_1, z i i_1 x) ≤ᵐ[volume] fun x => kinetic M.mass u x + M.potential x * u x ^ 2 + ∑ i, Z ↑i * ∑ i_1, 1 / ‖x i_1 - R i‖ * u x ^ 2
      filter_upwards [ae_all_iff.2 fun i => ae_all_iff.2 (aen i)] with x ne
      --> x : X;  ne : ∀ (i i_1 : I), i ≠ i_1 → x i ≠ x i_1
      --> ⊢ (32 * mu + nr - 16 * ww 0 - cc / 2) * u x ^ 2 + ∑ i, Z ↑i * ∑ i_1, 1 / ro e i (x i_1) * u x ^ 2 + 1 / 2 * ∑ i, ∑ i_1, z i i_1 x ≤ kinetic M.mass u x + M.potential x * u x ^ 2 + ∑ i, Z ↑i * ∑ i_1, 1 / ‖x i_1 - R i‖ * u x ^ 2
      have w (i j) : ww ‖x i-x j‖≤1/‖x j-x i‖+if i=j then ww 0 else 0 := by
        split_ifs with e
        --> p : 0 < e✝;  C : ∀ (k : Fin 3), ContDiff ℝ 1 fun y => ∑ A, fi e✝ A k y
        --> zl : ∀ (i : I) (k : Fin 3) (x : X), z i k x ≤ (fderiv ℝ u x) (ev i k) ^ 2 + ((∑ A, fi e✝ A k (x i)) ^ 2 - (fderiv ℝ (fun x => ∑ A, fi e✝ A k (x i)) x) (ev i k)) * u x ^ 2
        --> j✝ : ∀ (A : Fin 9) (i : I), HI (fun x => 1 / ro e✝ A (x i) * u x ^ 2) (J e✝ A i)
        --> L : HI (fun x => … + ∑ i, Z ↑i * ∑ i_1, 1 / ro e✝ i (x i_1) * u x ^ 2 + 1 / 2 * ∑ i, ∑ i_1, z i i_1 x) (… + ∑ i, Z ↑i * ∑ i_1, J e✝ i i_1 + 1 / 2 * ∑ i, ∑ i, 0)
        --> e : i = j  ⊢ ww ‖x i - x j‖ ≤ 1 / ‖x j - x i‖ + ww 0
        · simp [e]
        --> p : 0 < e✝;  C : ∀ (k : Fin 3), ContDiff ℝ 1 fun y => ∑ A, fi e✝ A k y
        --> zl : ∀ (i : I) (k : Fin 3) (x : X), z i k x ≤ (fderiv ℝ u x) (ev i k) ^ 2 + ((∑ A, fi e✝ A k (x i)) ^ 2 - (fderiv ℝ (fun x => ∑ A, fi e✝ A k (x i)) x) (ev i k)) * u x ^ 2
        --> j✝ : ∀ (A : Fin 9) (i : I), HI (fun x => 1 / ro e✝ A (x i) * u x ^ 2) (J e✝ A i)
        --> L : HI (fun x => … + ∑ i, Z ↑i * ∑ i_1, 1 / ro e✝ i (x i_1) * u x ^ 2 + 1 / 2 * ∑ i, ∑ i_1, z i i_1 x) (… + ∑ i, Z ↑i * ∑ i_1, J e✝ i i_1 + 1 / 2 * ∑ i, ∑ i, 0)
        --> e : ¬i = j  ⊢ ww ‖x i - x j‖ ≤ 1 / ‖x j - x i‖ + 0
        · rw [add_zero,norm_sub_rev (x j)]; /-> ⊢ ww ‖x i - x j‖ ≤ 1 / ‖x i - x j‖ -/ exact wle F (norm_pos_iff.2 (sub_ne_zero.2 (ne i j e)))
      have a := sum_le_sum (s:=univ) fun i _ => sum_le_sum (s:=univ) fun j _ => w i j
      --> a : ∑ i, ∑ i_1, ww ‖x i - x i_1‖ ≤ ∑ i, ∑ i_1, (1 / ‖x i_1 - x i‖ + if i = i_1 then ww 0 else 0)
      have b := sum_le_sum (s:=univ) fun i _ => sum_le_sum (s:=univ) fun k _ => zl i k x
      --> b : ∑ i, ∑ i_1, z i i_1 x ≤ ∑ i, ∑ i_1, ((fderiv ℝ u x) (ev i i_1) ^ 2 + ((∑ A, fi e A i_1 (x i)) ^ 2 - (fderiv ℝ (fun x => ∑ A, fi e A i_1 (x i)) x) (ev i i_1)) * u x ^ 2)
      have c := sum_le_sum (s:=univ) fun i _ => field p F (x i)
      --> c : ∑ i, (mu + 1 / 2 * ∑ k, ((∑ A, fi e A k (x i)) ^ 2 - (fderiv ℝ (fun y => ∑ A, fi e A k y) (x i)) (EuclideanSpace.single k 1)) + ∑ A, Z ↑A * (1 / ro e A (x i))) ≤ ∑ i, ∑ A, ph ↑A ‖x i - R A‖
      have D (k i) := fco ((C k).differentiable one_ne_zero) i x (ev i k)
      --> D : ∀ (k : Fin 3) (i : I), (fderiv ℝ (fun x => ∑ A, fi e A k (x i)) x) (ev i k) = (fderiv ℝ (fun y => ∑ A, fi e A k y) (x i)) (ev i k i)
      simp only [D,show ∀ i k, ev i k i=EuclideanSpace.single k 1 by simp [ev],sum_add_distrib,←sum_mul] at b
      --> b : ∑ i, ∑ i_1, z i i_1 x ≤ ∑ x_1, ∑ x_2, (fderiv ℝ u x) (ev x_1 x_2) ^ 2 + (∑ i, ∑ i_1, ((∑ A, fi e A i_1 (x i)) ^ 2 - (fderiv ℝ (fun y => ∑ A, fi e A i_1 y) (x i)) (EuclideanSpace.single i_1 1))) * u x ^ 2
      simp only [sum_add_distrib,sum_ite_eq,mem_univ,if_true,sum_const,card_univ,Fintype.card_fin,nsmul_eq_mul,Nat.cast_ofNat] at a c
      --> a : ∑ i, ∑ i_1, ww ‖x i - x i_1‖ ≤ ∑ x_1, ∑ x_2, 1 / ‖x x_2 - x x_1‖ + 32 * ww 0
      --> c : 32 * mu + ∑ x_1, 1 / 2 * ∑ k, ((∑ A, fi e A k (x x_1)) ^ 2 - (fderiv ℝ (fun y => ∑ A, fi e A k y) (x x_1)) (EuclideanSpace.single k 1)) + ∑ x_1, ∑ A, Z ↑A * (1 / ro e A (x x_1)) ≤ ∑ i, ∑ A, ph ↑A ‖x i - R A‖
      rw [sum_comm (f:=fun i (A : Fin 9) => Z A*(1/ro e A (x i)))] at c
      --> c : … + ∑ y, ∑ x_1, Z ↑y * (1 / ro e y (x x_1)) ≤ ∑ i, ∑ A, ph ↑A ‖x i - R A‖
      simp only [←mul_sum] at c
      --> c : 32 * mu + 1 / 2 * ∑ i, ∑ k, ((∑ A, fi e A k (x i)) ^ 2 - (fderiv ℝ (fun y => ∑ A, fi e A k y) (x i)) (EuclideanSpace.single k 1)) + ∑ x_1, Z ↑x_1 * ∑ i, 1 / ro e x_1 (x i) ≤ ∑ i, ∑ A, ph ↑A ‖x i - R A‖
      simp only [kin,pot,←sum_mul,←mul_assoc]
      --> ⊢ … + (∑ i, Z ↑i * ∑ i_1, 1 / ro e i (x i_1)) * u x ^ 2 + 1 / 2 * ∑ i, ∑ i_1, z i i_1 x ≤ 1 / 2 * ∑ i, ∑ k, (fderiv ℝ u x) (ev i k) ^ 2 + (1 / 2 * ∑ i, ∑ j, 1 / ‖x j - x i‖ - ∑ A, Z ↑A * ∑ i, 1 / ‖x i - R A‖ + nr) * u x ^ 2 + (∑ i, Z ↑i * ∑ i_1, 1 / ‖x i_1 - R i‖) * u x ^ 2
      have m {s t : ℝ} (l : s≤ t) := mul_le_mul_of_nonneg_right l (sq_nonneg (u x))
      --> m : ∀ {s t : ℝ}, s ≤ t → s * u x ^ 2 ≤ t * u x ^ 2
      linear_combination b/2+m a/2+m c+m (ons F x)/2)
    --> this : ∫ (x : X), (32 * mu + nr - 16 * ww 0 - cc / 2) * u x ^ 2 + ∑ i, Z ↑i * ∑ i_1, 1 / ro e i (x i_1) * u x ^ 2 + 1 / 2 * ∑ i, ∑ i_1, z i i_1 x ≤ ∫ (x : X), kinetic M.mass u x + M.potential x * u x ^ 2 + ∑ i, Z ↑i * ∑ i_1, 1 / ‖x i_1 - R i‖ * u x ^ 2
    rw [L.2,(E.add V).2] at this
    --> this : (32 * mu + nr - 16 * ww 0 - cc / 2) * 1 + ∑ i, Z ↑i * ∑ i_1, J e i i_1 + 1 / 2 * ∑ i, ∑ i, 0 ≤ M.energy u + ∑ i, Z ↑i * ∑ i_1, ∫ (x : X), 1 / ‖x i_1 - R i‖ * u x ^ 2
    simpa only [sum_const_zero,mul_zero,add_zero,mul_one] using this
  have T (A i) : Tendsto (J · A i) (𝓝[>] 0) (𝓝 (∫ x : X, 1/‖x i-R A‖*u x^2)) := by
    have ne : ∀ᵐ x : X, 0<‖x i-R A‖ := (Measure.ae_eval_ne (fun _ : I => (volume : Measure Space)) i (R A)).mono fun x e => norm_pos_iff.2 (sub_ne_zero.2 e)
    have c := h.1.continuous
    --> c : Continuous u
    refine tendsto_integral_filter_of_dominated_convergence _ (.of_forall fun e => Measurable.aestronglyMeasurable (by unfold ro; fun_prop)) ?_ (i1 h i (R A)) ?_
    --> ⊢ ∀ᶠ (n : ℝ) in 𝓝[>] 0, ∀ᵐ (a : X), ‖1 / ro n A (a i) * u a ^ 2‖ ≤ 1 / ‖a i - R A‖ * u a ^ 2
    · filter_upwards [self_mem_nhdsWithin] with e (p : 0< e)
      --> e : ℝ;  p : 0 < e  ⊢ ∀ᵐ (a : X), ‖1 / ro e A (a i) * u a ^ 2‖ ≤ 1 / ‖a i - R A‖ * u a ^ 2
      filter_upwards [ne] with x q
      --> x : X;  q : 0 < ‖x i - R A‖  ⊢ ‖1 / ro e A (x i) * u x ^ 2‖ ≤ 1 / ‖x i - R A‖ * u x ^ 2
      rw [norm_of_nonneg (by unfold ro; positivity)]; gcongr; /-> ⊢ ‖x i - R A‖ ≤ ro e A (x i) -/ exact rl p _ _
    --> ⊢ ∀ᵐ (a : X), Tendsto (fun n => 1 / ro n A (a i) * u a ^ 2) (𝓝[>] 0) (𝓝 (1 / ‖a i - R A‖ * u a ^ 2))
    · filter_upwards [ne] with x q
      --> x : X;  q : 0 < ‖x i - R A‖
      --> ⊢ Tendsto (fun n => 1 / ro n A (x i) * u x ^ 2) (𝓝[>] 0) (𝓝 (1 / ‖x i - R A‖ * u x ^ 2))
      have : Tendsto (ro · A (x i)) (𝓝 0) (𝓝 ‖x i-R A‖) := Continuous.tendsto' (by unfold ro; fun_prop) _ _ (by simp [ro])
      exact ((tendsto_const_nhds.div this q.ne').mul_const _).mono_left nhdsWithin_le_nhds
  exact le_of_add_le_add_right (le_of_tendsto ((tendsto_finset_sum univ fun (A : Fin 9) _ => (tendsto_finset_sum univ fun i _ => T A i).const_mul (Z A)).const_add _) (eventually_nhdsWithin_of_forall B))
end

def e3 : ℝ := ∑ a∈range n, ∑ b∈range n, ∑ c∈range n, ∑ d∈range n, (2*P a b*P c d-P a d*P b c)*eri a b c d
def en (u : X → ℝ) (x : X) := 1/2*(∑ i, ∑ k, fderiv ℝ u x (ev i k)^2)+M.potential x*u x^2
lemma var0 (b : BddBelow (M.energy '' {u | M.IsState u})) {u : X → ℝ} (c : ContDiff ℝ (⊤:ℕ∞) u) (s : HasCompactSupport u) (p : Pauli 16 u) (h : 0<∫ x, u x^2) : quantity≤(∫ x, en u x)/∫ x, u x^2 := by
  obtain ⟨t,e⟩ : ∃ t : ℝ, t^2=(∫ x, u x^2)⁻¹ := ⟨_,sq_sqrt (by positivity)⟩
  refine csInf_le b ⟨fun x => t*u x,⟨contDiff_const.mul c,s.mul_left,fun i j a b x => by simp [p i j a b x],?_⟩,?_⟩
  --> ⊢ ∫ (x : Fin 32 → Space), (fun x => t * u x) x ^ 2 = 1
  · simp only [mul_pow,integral_const_mul,e,inv_mul_cancel₀ h.ne']
  --> ⊢ ((molecule 32 16 nuclei).energy fun x => t * u x) = (∫ (x : X), en u x) / ∫ (x : X), u x ^ 2
  rw [div_eq_inv_mul,←e,←integral_const_mul]; refine integral_congr_ae (.of_forall fun x => ?_)
  --> x : Fin 32 → Space
  --> ⊢ (fun x => kinetic (molecule 32 16 nuclei).mass (fun x => t * u x) x + (molecule 32 16 nuclei).potential x * (fun x => t * u x) x ^ 2) x = (fun a => t ^ 2 * en u a) x
  simp only [kin,en,fderiv_const_mul (c.differentiable (by simp) x),ContinuousLinearMap.smul_apply,smul_eq_mul,mul_pow,←mul_sum]; /-> ⊢ 1 / 2 * (t ^ 2 * ∑ i, ∑ i_1, (fderiv ℝ u x) (ev i i_1) ^ 2) + (molecule 32 16 nuclei).potential x * (t ^ 2 * u x ^ 2) = t ^ 2 * (1 / 2 * ∑ i, ∑ k, (fderiv ℝ u x) (ev i k) ^ 2 + M.potential x * u x ^ 2) -/ ring
lemma cutoff : ∃ b : X → ℝ, ContDiff ℝ (⊤:ℕ∞) b ∧ HasCompactSupport b ∧ b 0=1 ∧ ∀ x (s : Equiv.Perm I), b (x∘s)=b x := by
  let f : ContDiffBump (0:Space) := ⟨1,2,one_pos,one_lt_two⟩
  refine ⟨fun x => ∏ i, f (x i),contDiff_prod fun i _ => f.contDiff.comp (contDiff_apply ℝ Space i),?_,prod_eq_one fun _ _ => f.one_of_mem_closedBall (by simp [f]),fun x s => Equiv.prod_comp s fun i => f (x i)⟩
  --> ⊢ HasCompactSupport fun x => ∏ i, ↑f (x i)
  refine HasCompactSupport.intro (isCompact_univ_pi fun _ => f.hasCompactSupport) fun x h => ?_
  --> x : X;  h : x ∉ Set.univ.pi fun x => tsupport ↑f  ⊢ ∏ i, ↑f (x i) = 0
  simp only [Set.mem_univ_pi,not_forall] at h
  --> h : ∃ x_1, x x_1 ∉ tsupport ↑f
  obtain ⟨i,h⟩ := h
  --> i : I;  h : x i ∉ tsupport ↑f
  exact prod_eq_zero (mem_univ i) (image_eq_zero_of_notMem_tsupport h)
def CV (f : ℝ → X → ℝ) := (∀ t, Integrable (f t)) ∧ Continuous fun t => ∫ x, f t x
lemma CV.add {f g} (h : CV f) (k : CV g) : CV fun t x => f t x+g t x := ⟨fun t => (h.1 t).add (k.1 t),by simp only [integral_add (h.1 _) (k.1 _)]; /-> ⊢ Continuous fun t => ∫ (a : X), f t a ∂volume + ∫ (a : X), g t a ∂volume -/ exact h.2.add k.2⟩
lemma CV.cm {f} (h : CV f) {c : ℝ → ℝ} (k : Continuous c) : CV fun t x => c t*f t x := ⟨fun t => (h.1 t).const_mul _,by simp only [integral_const_mul]; /-> ⊢ Continuous fun t => c t * ∫ (a : X), f t a -/ exact k.mul h.2⟩
lemma cvs {m} {f : Fin m → ℝ → X → ℝ} (h : ∀ i, CV (f i)) : CV fun t x => ∑ i, f i t x := ⟨fun t => integrable_finset_sum _ fun i _ => (h i).1 t,by simp only [integral_finset_sum _ fun i _ => (h i).1 _]; /-> ⊢ Continuous fun t => ∑ i, ∫ (a : X), f i t a ∂volume -/ exact continuous_finset_sum _ fun i _ => (h i).2⟩
lemma cvb {b f : X → ℝ} (c : Continuous b) (s : HasCompactSupport b) (i : Integrable f) : CV fun t x => b (t•x)*f x := by
  obtain ⟨B,l⟩ := c.bounded_above_of_compact_support s
  --> B : ℝ;  l : ∀ (x : X), ‖b x‖ ≤ B
  have j (t : ℝ) : Integrable fun x => b (t•x)*f x := i.bdd_mul (Continuous.aestronglyMeasurable (by fun_prop)) (.of_forall fun x => l _)
  exact ⟨j,continuous_of_dominated (fun t => (j t).1) (fun t => .of_forall fun x => by rw [norm_mul]; exact mul_le_mul_of_nonneg_right (l _) (norm_nonneg _)) (i.norm.const_mul B) (.of_forall fun x => by fun_prop)⟩
lemma var1 (B : BddBelow (M.energy '' {u | M.IsState u})) {u : X → ℝ} (c : ContDiff ℝ (⊤:ℕ∞) u) (p : Pauli 16 u) {m} (N : HI (fun x => u x^2) m) (h : 0< m) (K : ∀ i k, Integrable fun x => fderiv ℝ u x (ev i k)^2) (V : Integrable fun x => M.potential x*u x^2) : quantity≤(∫ x, en u x)/m := by
  obtain ⟨b,d,s,o,y⟩ := cutoff
  --> b : X → ℝ;  d : ContDiff ℝ (↑⊤) b;  s : HasCompactSupport b;  o : b 0 = 1
  --> y : ∀ (x : I → Space) (s : Equiv.Perm I), b (x ∘ ⇑s) = b x
  have dc := d.continuous
  --> dc : Continuous b
  let w (t : ℝ) (x : X) := b (t•x)*u x
  have w0 : w 0=u := by simp [w,o]
  have a : CV fun t x => w t x^2 := by
    convert cvb (dc.mul dc) s.mul_left N.1 using 3; simp only [w,Pi.mul_apply]; /-> x✝ : X  ⊢ (b (x✝¹ • x✝) * u x✝) ^ 2 = b (x✝¹ • x✝) * b (x✝¹ • x✝) * u x✝ ^ 2 -/ ring
  have v : CV fun t x => M.potential x*w t x^2 := by
    convert cvb (dc.mul dc) s.mul_left V using 3; simp only [w,Pi.mul_apply]; /-> x✝ : X  ⊢ M.potential x✝ * (b (x✝¹ • x✝) * u x✝) ^ 2 = b (x✝¹ • x✝) * b (x✝¹ • x✝) * (M.potential x✝ * u x✝ ^ 2) -/ ring
  have k (i k) : CV fun t x => fderiv ℝ (w t) x (ev i k)^2 := by
    have db := (d.continuous_fderiv (by simp)).clm_apply (continuous_const (y:=ev i k))
    --> db : Continuous fun x => (fderiv ℝ b x) (ev i k)
    have du := (c.continuous_fderiv (by simp)).clm_apply (continuous_const (y:=ev i k))
    --> du : Continuous fun x => (fderiv ℝ u x) (ev i k)
    have j := ((memLp_two_iff_integrable_sq c.continuous.aestronglyMeasurable).2 N.1).integrable_mul ((memLp_two_iff_integrable_sq du.aestronglyMeasurable).2 (K i k))
    --> j : Integrable (u * fun x => (fderiv ℝ u x) (ev i k)) volume
    convert ((cvb (dc.mul dc) s.mul_left (K i k)).add ((cvb (db.mul dc) s.mul_left j).cm (continuous_id.const_mul 2))).add ((cvb (db.mul db) (s.fderiv_apply ℝ _).mul_left N.1).cm (continuous_pow 2)) using 1
    --> ⊢ (fun t x => (fderiv ℝ (w t) x) (ev i k) ^ 2) = fun t x => (b * b) (t • x) * (fderiv ℝ u x) (ev i k) ^ 2 + 2 * id t * (((fun x => (fderiv ℝ b x) (ev i k)) * b) (t • x) * (u * fun x => (fderiv ℝ u x) (ev i k)) x) + t ^ 2 * (((fun x => (fderiv ℝ b x) (ev i k)) * fun x => (fderiv ℝ b x) (ev i k)) (t • x) * u x ^ 2)
    ext t x
    --> t : ℝ;  x : X  ⊢ (fderiv ℝ (w t) x) (ev i k) ^ 2 = …
    have D : HasFDerivAt (w t) _ x := ((d.differentiable (by simp) _).hasFDerivAt.comp x ((hasFDerivAt_id (𝕜:=ℝ) x).const_smul t)).mul (c.differentiable (by simp) x).hasFDerivAt
    --> D : HasFDerivAt (w t) ((b ∘ (t • id)) x • fderiv ℝ u x + u x • fderiv ℝ b ((t • id) x) ∘SL (t • ContinuousLinearMap.id ℝ X)) x
    rw [D.fderiv]; simp; /-> ⊢ (b (t • x) * (fderiv ℝ u x) (ev i k) + u x * (t * (fderiv ℝ b (t • x)) (ev i k))) ^ 2 = b (t • x) * b (t • x) * (fderiv ℝ u x) (ev i k) ^ 2 + 2 * t * ((fderiv ℝ b (t • x)) (ev i k) * b (t • x) * (u x * (fderiv ℝ u x) (ev i k))) + t ^ 2 * ((fderiv ℝ b (t • x)) (ev i k) * (fderiv ℝ b (t • x)) (ev i k) * u x ^ 2) -/ ring
  have e : CV fun t => en (w t) := ((cvs fun i => cvs (k i)).cm continuous_const).add v
  have t1 := a.2.tendsto 0; have t2 := e.2.tendsto 0
  --> t1 : Tendsto (fun t => ∫ (x : X), (fun t x => w t x ^ 2) t x) (𝓝 0) (𝓝 (∫ (x : X), (fun t x => w t x ^ 2) 0 x))
  --> t2 : Tendsto (fun t => ∫ (x : X), (fun t => en (w t)) t x) (𝓝 0) (𝓝 (∫ (x : X), (fun t => en (w t)) 0 x))
  simp only [w0,N.2] at t1 t2
  --> t1 : Tendsto (fun t => ∫ (x : X), w t x ^ 2) (𝓝 0) (𝓝 m)
  --> t2 : Tendsto (fun t => ∫ (x : X), en (w t) x) (𝓝 0) (𝓝 (∫ (x : X), en u x))
  refine ge_of_tendsto (x:=𝓝[≠] (0:ℝ)) ((t2.div t1 h.ne').mono_left nhdsWithin_le_nhds) ?_
  --> ⊢ ∀ᶠ (c : ℝ) in 𝓝[≠] 0, quantity ≤ ((fun t => ∫ (x : X), en (w t) x) / fun t => ∫ (x : X), w t x ^ 2) c
  filter_upwards [self_mem_nhdsWithin,nhdsWithin_le_nhds (t1.eventually (lt_mem_nhds h))] with t (z : t≠0) q
  --> t : ℝ;  z : t ≠ 0;  q : 0 < ∫ (x : X), w t x ^ 2
  --> ⊢ quantity ≤ ((fun t => ∫ (x : X), en (w t) x) / fun t => ∫ (x : X), w t x ^ 2) t
  refine var0 B (u:=w t) (by unfold w; fun_prop) (s.comp_smul z).mul_right (fun i j e f x => ?_) q
  --> i j : Fin 32;  e : i ≠ j;  f : ↑i < 16 ↔ ↑j < 16;  x : Fin 32 → Space
  --> ⊢ w t (x ∘ ⇑(Equiv.swap i j)) = -w t x
  change b ((t•x)∘Equiv.swap i j)*_= -(_*_)
  --> ⊢ b ((t • x) ∘ ⇑(Equiv.swap i j)) * u (x ∘ ⇑(Equiv.swap i j)) = -(b (t • x) * u x)
  rw [y,p i j e f,mul_neg]
def H : Subgroup (Equiv.Perm I) where
  carrier := {s | ∀ i, (s i).val<16 ↔ i.val<16}
  one_mem' := fun _ => Iff.rfl
  mul_mem' := fun a b i => (a _).trans (b i)
  inv_mem' := fun {s} a i => by simpa using (a (s⁻¹ i)).symm
@[irreducible] instance fH : Fintype H := Fintype.ofFinite _
def sg (s : H) : ℝ := ((Equiv.Perm.sign s.1 : ℤ):ℝ)
lemma sg2 (s) : sg s*sg s=1 := by unfold sg; rcases Int.units_eq_one_or (Equiv.Perm.sign s.1) with h|h <;> simp [h]
def sw (i j : I) (h : i.val<16 ↔ j.val<16) : H := ⟨Equiv.swap i j,fun l => by grind⟩
lemma swa (s : H) (i j h l) : (s*sw i j h).1 l=s.1 (Equiv.swap i j l) := rfl
lemma sgw (s i j h) (e : i≠j) : sg (s*sw i j h)= -sg s := by simp [sg,sw,e]
lemma agree (s t : H) (i j : I) (h : ∀ l, ¬(l=i ∨ l=j) → s.1 l=t.1 l) : t=s ∨ ∃ e, t=s*sw i j e := by
  obtain ⟨a,A⟩ := s.1.surjective (t.1 i)
  --> a : I;  A : ↑s a = ↑t i
  obtain ⟨b,B⟩ := s.1.surjective (t.1 j)
  --> b : I;  B : ↑s b = ↑t j
  have J (a b) : t.1 a=t.1 b → a=b := fun h => t.1.injective h
  have ha : a=i ∨ a=j := by have := h a; have := J a i; /-> this✝ : ¬(a = i ∨ a = j) → ↑s a = ↑t a;  this : ↑t a = ↑t i → a = i -/ grind
  have hb : b=i ∨ b=j := by have := h b; have := J b j; /-> this✝ : ¬(b = i ∨ b = j) → ↑s b = ↑t b;  this : ↑t b = ↑t j → b = j -/ grind
  have := J i j
  --> this : ↑t i = ↑t j → i = j
  by_cases e : a=i
  --> e : a = i
  · left; refine Subtype.ext (Equiv.ext fun l => ?_); have := h l; /-> l : I;  this : ¬(l = i ∨ l = j) → ↑s l = ↑t l  ⊢ ↑t l = ↑s l -/ grind
  --> e : ¬a = i
  · right; refine ⟨by have := s.2 j; have := t.2 i; grind,Subtype.ext (Equiv.ext fun l => ?_)⟩
    --> l : I  ⊢ ↑t l = ↑(s * sw i j ⋯) l
    rw [swa]; have := h l; /-> this : ¬(l = i ∨ l = j) → ↑s l = ↑t l  ⊢ ↑t l = ↑s ((Equiv.swap i j) l) -/ grind
def dl (s t : H) (l : I) : ℝ := if s.1 l=t.1 l then 1 else 0
lemma dz (s t : H) (i j) (a : t≠s) (b : ∀ e, t≠s*sw i j e) : (∏ l, if l=i ∨ l=j then 1 else dl s t l)=0 := by
  by_contra h
  --> h : ¬(∏ l, if l = i ∨ l = j then 1 else dl s t l) = 0  ⊢ False
  rcases agree s t i j (fun l e => by simpa [e,dl] using prod_ne_zero_iff.1 h l (mem_univ l)) with c|⟨e,c⟩
  --> c : t = s
  exacts [a c,b e c]
abbrev Bs := Fin n
def cen (a : Bs) : Space := WithLp.toLp 2 fun k => ce a k
def bf (a : Bs) := ga (ex a) (cen a)
def lin (f : Bs → Space → ℝ) (i : I) (y : Space) := ∑ a : Bs, U (i.val%16) a*f a y
def mat (m : Bs → Bs → ℝ) (i j : I) := ∑ a : Bs, ∑ b : Bs, U (i.val%16) a*U (j.val%16) b*m a b
lemma ll (f i j y) : lin f i y*lin f j y=mat (fun a b => f a y*f b y) i j := by
  simp only [lin,mat,sum_mul_sum]; /-> ⊢ ∑ i_1, ∑ j_1, U (↑i % 16) ↑i_1 * f i_1 y * (U (↑j % 16) ↑j_1 * f j_1 y) = ∑ x, ∑ x_1, U (↑i % 16) ↑x * U (↑j % 16) ↑x_1 * (f x y * f x_1 y) -/ sr
lemma matm (m i j) (c : ℝ) : mat m i j*c=mat (fun a b => m a b*c) i j := by simp only [mat,sum_mul,mul_assoc]
lemma mmat (m i j) (c : ℝ) : c*mat m i j=mat (fun a b => c*m a b) i j := by simp only [mul_comm c,matm]
lemma hmat {α : Type} [MeasureSpace α] {f : Bs → Bs → α → ℝ} {m : Bs → Bs → ℝ} (h : ∀ a b, HI (f a b) (m a b)) (i j) : HI (fun x => mat (fun a b => f a b x) i j) (mat m i j) := hsum fun a => hsum fun b => (h a b).cm _
def md (a b : Bs) := mid (ex a) (ex b) (cen a) (cen b)
lemma mdk (a b k) : md a b k=pc a b k := by simp [md,mid,cen,pc]; /-> ⊢ (ex ↑a + ex ↑b)⁻¹ * (ex ↑a * ce ↑a ↑k) + (ex ↑a + ex ↑b)⁻¹ * (ex ↑b * ce ↑b ↑k) = (ex ↑a * ce ↑a ↑k + ex ↑b * ce ↑b ↑k) / (ex ↑a + ex ↑b) -/ ring
lemma dse (a b) : ‖cen a-cen b‖^2=ds a b := by simp [ns,ds,sum_range,cen]
lemma bb (a b y) (h : 0< ex (a:Bs)+ex (b:Bs)) : bf a y*bf b y=pk a b*ga (ex a+ex b) (md a b) y := by rw [bf,bf,gm h,dse]; /-> ⊢ rexp (-(ex ↑a * ex ↑b / (ex ↑a + ex ↑b)) * ds ↑a ↑b) * ga (ex ↑a + ex ↑b) (mid (ex ↑a) (ex ↑b) (cen a) (cen b)) y = … -/ rfl
def ip (f g : ℕ → ℝ) := ∑ a∈range n, ∑ b∈range n, f a*g b*S a b
lemma ips (f g) : ip f g=ip g f := by
  unfold ip; rw [sum_comm]; refine sum_congr rfl fun a _ => sum_congr rfl fun b _ => ?_
  --> a : ℕ;  x✝¹ : a ∈ range n;  b : ℕ;  x✝ : b ∈ range n  ⊢ f b * g a * S b a = g a * f b * S a b
  have : ds a b=ds b a := by unfold ds; /-> ⊢ ∑ k ∈ range 3, (ce a k - ce b k) ^ 2 = ∑ k ∈ range 3, (ce b k - ce a k) ^ 2 -/ sr
  simp only [S,ov,this,add_comm,mul_comm]
structure OK : Prop where
  e : ∀ a b : Bs, 0< ex a+ex b
  m : ∀ i<16, 0< nm i
lemma gram (F : OK) (i) : i<16 → ∀ j< i, ip (W i) (W j)=0 := by
  induction i using Nat.strong_induction_on with | _ i ih => ?_
  --> ih : ∀ m < i, m < 16 → ∀ j < m, ip (W m) (W j) = 0
  intro h j l
  --> h : i < 16;  j : ℕ;  l : j < i
  have e (c) : W i c=co i c-∑ k∈range 16, (if k< i then ip (co i) (W k)/nm k else 0)*W k c := by
    rw [W]; /-> ⊢ (co i c - ∑ j ∈ range 16, if j < i then ((∑ a ∈ range n, ∑ b ∈ range n, co i a * W j b * S a b) / ∑ a ∈ range n, ∑ b ∈ range n, W j a * W j b * S a b) * W j c else 0) = … -/ simp only [ip,nm,ite_mul,zero_mul,dite_eq_ite]
  have L (t : ℕ → ℝ) : ip (fun c => co i c-∑ k∈range 16, t k*W k c) (W j)=ip (co i) (W j)-∑ k∈range 16, t k*ip (W k) (W j) := by
    simp only [ip,sub_mul,sum_sub_distrib,sum_mul,mul_sum,mul_assoc]; congr 1
    --> ⊢ ∑ x ∈ range n, ∑ x_1 ∈ range n, ∑ x_2 ∈ range 16, t x_2 * (W x_2 x * (W j x_1 * S x x_1)) = ∑ x ∈ range 16, ∑ x_1 ∈ range n, ∑ i ∈ range n, t x * (W x x_1 * (W j i * S x_1 i))
    exact sum_comm_cycle
  rw [funext e,L,sum_eq_single_of_mem j (mem_range.2 (by omega)),if_pos l]
  --> ⊢ ip (co i) (W j) - ip (co i) (W j) / nm j * ip (W j) (W j) = 0
  · exact sub_eq_zero.2 (div_mul_cancel₀ _ (F.m j (by omega)).ne').symm
  --> ⊢ ∀ b ∈ range 16, b ≠ j → (if b < i then ip (co i) (W b) / nm b else 0) * ip (W b) (W j) = 0
  intro k _ ne; split_ifs with q
  --> k : ℕ;  a✝ : k ∈ range 16;  ne : k ≠ j;  q : k < i  ⊢ ip (co i) (W k) / nm k * ip (W k) (W j) = 0
  · rcases ne.lt_or_gt with z|z
    --> z : k < j
    · rw [ips (W k),ih j l (by omega) k z,mul_zero]
    --> z : j < k
    · rw [ih k q (by omega) j z,mul_zero]
  --> k : ℕ;  a✝ : k ∈ range 16;  ne : k ≠ j;  q : ¬k < i  ⊢ 0 * ip (W k) (W j) = 0
  · simp
lemma orth (F : OK) (s t : H) (l) : HI (fun y => lin bf (s.1 l) y*lin bf (t.1 l) y) (dl s t l) := by
  refine (hmat (fun a b => go (F.e a b) (cen a) (cen b)) _ _).cg (ll bf _ _) ?_
  --> ⊢ dl s t l = mat (fun a b => ov (ex ↑a) (ex ↑b) (‖cen a - cen b‖ ^ 2)) (↑s l) (↑t l)
  have k (i j) (a : i<16) (b : j<16) : ip (U i) (U j)=if i=j then 1 else 0 := by
    have : ip (U i) (U j)=ip (W i) (W j)/(√(nm i)*√(nm j)) := by simp only [ip,U,sum_div]; /-> ⊢ ∑ a ∈ range n, ∑ b ∈ range n, W i a / √(nm i) * (W j b / √(nm j)) * S a b = ∑ x ∈ range n, ∑ i_1 ∈ range n, W i x * W j i_1 * S x i_1 / (√(nm i) * √(nm j)) -/ sr
    rw [this]; rcases lt_trichotomy i j with h|rfl|h
    --> h : i < j  ⊢ ip (W i) (W j) / (√(nm i) * √(nm j)) = if i = j then 1 else 0
    · rw [ips,gram F j b i h]; /-> ⊢ 0 / (√(nm i) * √(nm j)) = if i = j then 1 else 0 -/ simp [h.ne]
    --> b : i < 16;  this : ip (U i) (U i) = ip (W i) (W i) / (√(nm i) * √(nm i))
    --> ⊢ ip (W i) (W i) / (√(nm i) * √(nm i)) = if i = i then 1 else 0
    · rw [mul_self_sqrt (F.m i a).le,if_pos rfl]; /-> ⊢ ip (W i) (W i) / nm i = 1 -/ exact div_self (F.m i a).ne'
    --> h : j < i  ⊢ ip (W i) (W j) / (√(nm i) * √(nm j)) = if i = j then 1 else 0
    · simp [gram F i a j h,h.ne']
  have := k ((s.1 l).val%16) ((t.1 l).val%16) (by omega) (by omega)
  --> this : ip (U (↑(↑s l) % 16)) (U (↑(↑t l) % 16)) = if ↑(↑s l) % 16 = ↑(↑t l) % 16 then 1 else 0
  simp only [ip,sum_range,S] at this
  --> this : ∑ i, ∑ i_1, U (↑(↑s l) % 16) ↑i * U (↑(↑t l) % 16) ↑i_1 * ov (ex ↑i) (ex ↑i_1) (ds ↑i ↑i_1) = …
  simp only [mat,dse,this,dl]
  --> ⊢ (if ↑s l = ↑t l then 1 else 0) = if ↑(↑s l) % 16 = ↑(↑t l) % 16 then 1 else 0
  refine if_congr ?_ rfl rfl
  --> ⊢ ↑s l = ↑t l ↔ ↑(↑s l) % 16 = ↑(↑t l) % 16
  have := s.2 l; have := t.2 l; rw [Fin.ext_iff]; /-> this✝ : ↑(↑s l) < 16 ↔ ↑l < 16;  this : ↑(↑t l) < 16 ↔ ↑l < 16  ⊢ ↑(↑s l) = ↑(↑t l) ↔ ↑(↑s l) % 16 = ↑(↑t l) % 16 -/ omega
def psi (x : X) := ∑ s : H, sg s*∏ l, lin bf (s.1 l) (x l)
def ps (f : Bs → Space → ℝ) (i : I) (x : X) := ∑ s : H, sg s*(lin f (s.1 i) (x i)*∏ l, if l=i then 1 else lin bf (s.1 l) (x l))
lemma pe (f : I → ℝ) (i) : (∏ l, if l=i then 1 else f l)=∏ l∈univ.erase i, f l := by simp [prod_ite,filter_ne']
lemma pss (i x) : ps bf i x=psi x := by
  unfold ps psi; sc; /-> x✝ : ↥H;  a✝ : x✝ ∈ univ  ⊢ sg x✝ * (lin bf (↑x✝ i) (x i) * ∏ l, if l = i then 1 else lin bf (↑x✝ l) (x l)) = sg x✝ * ∏ l, lin bf (↑x✝ l) (x l) -/ rw [pe,←mul_prod_erase univ _ (mem_univ i)]
lemma one (F : OK) (f : Bs → Space → ℝ) (w : Space → ℝ) {m : Bs → Bs → ℝ} (h : ∀ a b, HI (fun y => w y*(f a y*f b y)) (m a b)) (i) : HI (fun x : X => w (x i)*ps f i x^2) (∑ s : H, mat m (s.1 i) (s.1 i)) := by
  refine (hsum fun s : H => hsum fun t : H => (hone i (orth F s t) (hmat h (s.1 i) (t.1 i))).cm (sg s*sg t)).cg (fun x => ?_) ?_
  --> x : Fin 32 → Space
  --> ⊢ w (x i) * ps f i x ^ 2 = ∑ i_1, ∑ i_2, sg i_1 * sg i_2 * (mat (fun a b => w (x i) * (f a (x i) * f b (x i))) (↑i_1 i) (↑i_2 i) * ∏ l, if l = i then 1 else lin bf (↑i_1 l) (x l) * lin bf (↑i_2 l) (x l))
  · rw [sq,ps,sum_mul_sum]; simp only [mul_sum,←mmat,←ll,pe,prod_mul_distrib]; /-> ⊢ ∑ x_1, ∑ i_1, w (x i) * (sg x_1 * (lin f (↑x_1 i) (x i) * ∏ l ∈ univ.erase i, lin bf (↑x_1 l) (x l)) * (sg i_1 * (lin f (↑i_1 i) (x i) * ∏ l ∈ univ.erase i, lin bf (↑i_1 l) (x l)))) = ∑ x_1, ∑ x_2, sg x_1 * sg x_2 * (w (x i) * (lin f (↑x_1 i) (x i) * lin f (↑x_2 i) (x i)) * ((∏ x_3 ∈ univ.erase i, lin bf (↑x_1 x_3) (x x_3)) * ∏ x_3 ∈ univ.erase i, lin bf (↑x_2 x_3) (x x_3))) -/ sr
  --> ⊢ ∑ s, mat m (↑s i) (↑s i) = ∑ i_1, ∑ i_2, sg i_1 * sg i_2 * (mat m (↑i_1 i) (↑i_2 i) * ∏ l, if l = i then 1 else dl i_1 i_2 l)
  refine sum_congr rfl fun s _ => ?_
  --> s : ↥H;  x✝ : s ∈ univ
  --> ⊢ mat m (↑s i) (↑s i) = ∑ i_1, sg s * sg i_1 * (mat m (↑s i) (↑i_1 i) * ∏ l, if l = i then 1 else dl s i_1 l)
  rw [Fintype.sum_eq_single s]
  --> ⊢ mat m (↑s i) (↑s i) = sg s * sg s * (mat m (↑s i) (↑s i) * ∏ l, if l = i then 1 else dl s s l)
  · simp [sg2,dl]
  --> ⊢ ∀ (x : ↥H), x ≠ s → sg s * sg x * (mat m (↑s i) (↑x i) * ∏ l, if l = i then 1 else dl s x l) = 0
  intro t e
  --> t : ↥H;  e : t ≠ s  ⊢ sg s * sg t * (mat m (↑s i) (↑t i) * ∏ l, if l = i then 1 else dl s t l) = 0
  have := dz s t i i e fun h => by rwa [show sw i i h=1 from Subtype.ext (Equiv.swap_self i),mul_one]
  --> this : (∏ l, if l = i ∨ l = i then 1 else dl s t l) = 0
  simp only [or_self] at this
  --> this : (∏ x, if x = i then 1 else dl s t x) = 0
  simp only [this,mul_zero]
def NN : ℝ := Fintype.card H
lemma nor (F : OK) : HI (fun x => psi x^2) NN := by
  refine (hsum fun s : H => hsum fun t : H => (hprod (orth F s t)).cm (sg s*sg t)).cg (fun x => ?_) ?_
  --> x : Fin 32 → Space
  --> ⊢ psi x ^ 2 = ∑ i, ∑ i_1, sg i * sg i_1 * ∏ i_2, lin bf (↑i i_2) (x i_2) * lin bf (↑i_1 i_2) (x i_2)
  · rw [sq,psi,sum_mul_sum]; simp only [prod_mul_distrib]; /-> ⊢ ∑ i, ∑ j, (sg i * ∏ l, lin bf (↑i l) (x l)) * (sg j * ∏ l, lin bf (↑j l) (x l)) = ∑ x_1, ∑ x_2, sg x_1 * sg x_2 * ((∏ x_3, lin bf (↑x_1 x_3) (x x_3)) * ∏ x_3, lin bf (↑x_2 x_3) (x x_3)) -/ sr
  --> ⊢ NN = ∑ i, ∑ i_1, sg i * sg i_1 * ∏ i_2, dl i i_1 i_2
  have (s t : H) : ∏ l, dl s t l=if s=t then 1 else 0 := by
    simp only [dl,Fintype.prod_boole,Subtype.ext_iff,Equiv.ext_iff]; /-> ⊢ (if ∀ (i : I), ↑s i = ↑t i then 1 else 0) = if ∀ (x : I), ↑s x = ↑t x then 1 else 0 -/ try congr
  simp [this,sg2,NN]
def G (i j k l : I) := mat (fun a b => mat (fun c d => eri a b c d) k l) i j
def GG (i j : I) := G i i j j-if (i.val<16 ↔ j.val<16) then G i j j i else 0
lemma two (F : OK) (i j) : HI (fun x : X => 1/‖x j-x i‖*psi x^2) (∑ s : H, GG (s.1 i) (s.1 j)) := by
  by_cases e : j=i
  --> e : j = i
  · simp [e,GG,HI]
  --> e : ¬j = i
  have k (s t : H) (a b c d : Bs) : HI (fun x : X => bf a (x i)*bf b (x i)*(bf c (x j)*bf d (x j)*(1/‖x j-x i‖*∏ l, if l=i ∨ l=j then 1 else lin bf (s.1 l) (x l)*lin bf (t.1 l) (x l)))) (eri a b c d*∏ l, if l=i ∨ l=j then 1 else dl s t l) := by
    refine ((htwo i j e (orth F s t) (F.e a b) (F.e c d) (md a b) (md c d)).cm (pk a b*pk c d)).cg (fun x => ?_) ?_
    --> x : X
    --> ⊢ … = pk ↑a ↑b * pk ↑c ↑d * (ga (ex ↑a + ex ↑b) (md a b) (x i) * (ga (ex ↑c + ex ↑d) (md c d) (x j) / ‖x j - x i‖ * ∏ l, if l = i ∨ l = j then 1 else lin bf (↑s l) (x l) * lin bf (↑t l) (x l)))
    · rw [bb _ _ _ (F.e a b),bb _ _ _ (F.e c d)]; /-> ⊢ pk ↑a ↑b * ga (ex ↑a + ex ↑b) (md a b) (x i) * (pk ↑c ↑d * ga (ex ↑c + ex ↑d) (md c d) (x j) * …) = … -/ ring
    --> ⊢ … = pk ↑a ↑b * pk ↑c ↑d * (er (ex ↑a + ex ↑b) (ex ↑c + ex ↑d) (md a b) (md c d) * ∏ l, if l = i ∨ l = j then 1 else dl s t l)
    · simp only [eri,er,cp,ms,rt,ns,sum_range,PiLp.sub_apply,mdk]; ring
  refine (hsum fun s : H => hsum fun t : H => (hmat (fun a b => hmat (k s t a b) (s.1 j) (t.1 j)) (s.1 i) (t.1 i)).cm (sg s*sg t)).cg (fun x => ?_) ?_
  --> x : X
  --> ⊢ 1 / ‖x j - x i‖ * psi x ^ 2 = ∑ i_1, ∑ i_2, sg i_1 * sg i_2 * mat (fun a b => mat (fun a_1 b_1 => bf a (x i) * bf b (x i) * (bf a_1 (x j) * bf b_1 (x j) * (1 / ‖x j - x i‖ * ∏ l, if l = i ∨ l = j then 1 else lin bf (↑i_1 l) (x l) * lin bf (↑i_2 l) (x l)))) (↑i_1 j) (↑i_2 j)) (↑i_1 i) (↑i_2 i)
  · rw [sq,psi,sum_mul_sum]; simp only [←mmat]; simp only [mul_sum,←matm,←ll]
    --> ⊢ ∑ x_1, ∑ i_1, 1 / ‖x j - x i‖ * ((sg x_1 * ∏ l, lin bf (↑x_1 l) (x l)) * (sg i_1 * ∏ l, lin bf (↑i_1 l) (x l))) = ∑ x_1, ∑ x_2, sg x_1 * sg x_2 * (lin bf (↑x_1 i) (x i) * lin bf (↑x_2 i) (x i) * (lin bf (↑x_1 j) (x j) * lin bf (↑x_2 j) (x j) * (1 / ‖x j - x i‖ * ∏ l, if l = i ∨ l = j then 1 else lin bf (↑x_1 l) (x l) * lin bf (↑x_2 l) (x l))))
    refine sum_congr rfl fun s _ => sum_congr rfl fun t _ => ?_
    --> s : ↥H;  x✝¹ : s ∈ univ;  t : ↥H;  x✝ : t ∈ univ
    --> ⊢ 1 / ‖x j - x i‖ * ((sg s * ∏ l, lin bf (↑s l) (x l)) * (sg t * ∏ l, lin bf (↑t l) (x l))) = sg s * sg t * (lin bf (↑s i) (x i) * lin bf (↑t i) (x i) * (lin bf (↑s j) (x j) * lin bf (↑t j) (x j) * (1 / ‖x j - x i‖ * ∏ l, if l = i ∨ l = j then 1 else lin bf (↑s l) (x l) * lin bf (↑t l) (x l))))
    have p (f : I → ℝ) : ∏ l, f l=f i*f j*∏ l, if l=i ∨ l=j then 1 else f l := by
      rw [←prod_mul_prod_compl {i,j},prod_pair (Ne.symm e),prod_ite,prod_const_one,one_mul]; congr 2; ext l; /-> l : I  ⊢ l ∈ {i, j}ᶜ ↔ l ∈ {x | ¬(x = i ∨ x = j)} -/ simp
    have := p fun l => lin bf (s.1 l) (x l)*lin bf (t.1 l) (x l)
    --> this : ∏ l, lin bf (↑s l) (x l) * lin bf (↑t l) (x l) = lin bf (↑s i) (x i) * lin bf (↑t i) (x i) * (lin bf (↑s j) (x j) * lin bf (↑t j) (x j)) * ∏ l, if l = i ∨ l = j then 1 else lin bf (↑s l) (x l) * lin bf (↑t l) (x l)
    rw [prod_mul_distrib] at this
    --> this : (∏ x_1, lin bf (↑s x_1) (x x_1)) * ∏ x_1, lin bf (↑t x_1) (x x_1) = …
    linear_combination sg s*sg t/‖x j-x i‖*this
  --> ⊢ ∑ s, GG (↑s i) (↑s j) = ∑ i_1, ∑ i_2, sg i_1 * sg i_2 * mat (fun a b => mat (fun a_1 b_1 => eri ↑a ↑b ↑a_1 ↑b_1 * ∏ l, if l = i ∨ l = j then 1 else dl i_1 i_2 l) (↑i_1 j) (↑i_2 j)) (↑i_1 i) (↑i_2 i)
  refine sum_congr rfl fun s _ => ?_
  --> s : ↥H;  x✝ : s ∈ univ
  --> ⊢ GG (↑s i) (↑s j) = ∑ i_1, sg s * sg i_1 * mat (fun a b => mat (fun a_1 b_1 => eri ↑a ↑b ↑a_1 ↑b_1 * ∏ l, if l = i ∨ l = j then 1 else dl s i_1 l) (↑s j) (↑i_1 j)) (↑s i) (↑i_1 i)
  simp only [←matm,GG,s.2 i,s.2 j]
  --> ⊢ (G (↑s i) (↑s i) (↑s j) (↑s j) - if ↑i < 16 ↔ ↑j < 16 then G (↑s i) (↑s j) (↑s j) (↑s i) else 0) = ∑ x, sg s * sg x * (mat (fun a b => mat (fun a_1 b_1 => eri ↑a ↑b ↑a_1 ↑b_1) (↑s j) (↑x j)) (↑s i) (↑x i) * ∏ l, if l = i ∨ l = j then 1 else dl s x l)
  by_cases h : i.val<16 ↔ j.val<16
  --> h : ↑i < 16 ↔ ↑j < 16
  · have p : (∏ l, if l=i ∨ l=j then 1 else dl s (s*sw i j h) l)=1 := prod_eq_one fun l _ => by
      --> l : I;  x✝ : l ∈ univ  ⊢ (if l = i ∨ l = j then 1 else dl s (s * sw i j h) l) = 1
      split_ifs with q
      --> q : l = i ∨ l = j  ⊢ 1 = 1
      · rfl
      --> q : ¬(l = i ∨ l = j)  ⊢ dl s (s * sw i j h) l = 1
      rw [dl,swa,Equiv.swap_apply_of_ne_of_ne (not_or.1 q).1 (not_or.1 q).2,if_pos rfl]
    rw [if_pos h,Fintype.sum_eq_add s (s*sw i j h),p,sgw _ _ _ _ (Ne.symm e)]
    --> ⊢ G (↑s i) (↑s i) (↑s j) (↑s j) - G (↑s i) (↑s j) (↑s j) (↑s i) = sg s * sg s * (mat (fun a b => mat … (↑s j) (↑s j)) (↑s i) (↑s i) * ∏ l, if l = i ∨ l = j then 1 else dl s s l) + sg s * -sg s * (mat (fun a b => mat (fun a_1 b_1 => eri ↑a ↑b ↑a_1 ↑b_1) (↑s j) (↑(s * sw i j h) j)) (↑s i) (↑(s * sw i j h) i) * 1)
    · simp [sg2,dl,G,sw,sub_eq_add_neg]
    --> ⊢ s ≠ s * sw i j h
    · simp [sw,Ne.symm e,Subtype.ext_iff]
    --> ⊢ ∀ (x : ↥H), x ≠ s ∧ x ≠ s * sw i j h → … = 0
    · intro t q; /-> t : ↥H;  q : t ≠ s ∧ t ≠ s * sw i j h  ⊢ sg s * sg t * (mat (fun a b => mat … (↑s j) (↑t j)) (↑s i) (↑t i) * ∏ l, if l = i ∨ l = j then 1 else dl s t l) = 0 -/ simp only [dz s t i j q.1 fun _ => q.2,mul_zero]
  --> h : ¬(↑i < 16 ↔ ↑j < 16)
  · rw [if_neg h,Fintype.sum_eq_single s]
    --> ⊢ G (↑s i) (↑s i) (↑s j) (↑s j) - 0 = sg s * sg s * (mat (fun a b => mat … (↑s j) (↑s j)) (↑s i) (↑s i) * ∏ l, if l = i ∨ l = j then 1 else dl s s l)
    · simp [sg2,dl,G]
    --> ⊢ ∀ (x : ↥H), x ≠ s → … = 0
    · intro t q; /-> t : ↥H;  q : t ≠ s  ⊢ sg s * sg t * (mat (fun a b => mat … (↑s j) (↑t j)) (↑s i) (↑t i) * ∏ l, if l = i ∨ l = j then 1 else dl s t l) = 0 -/ simp only [dz s t i j q fun z => (h z).elim,mul_zero]
lemma av (f : I → ℝ) : ∑ i, ∑ s : H, f (s.1 i)=NN*∑ i, f i := by
  rw [sum_comm]; /-> ⊢ ∑ y, ∑ x, f (↑y x) = NN * ∑ i, f i -/ simp [Equiv.sum_comp,NN]
lemma spl (f : I → ℝ) : ∑ i, f i=∑ i : Fin 16, (f ⟨i,by omega⟩+f ⟨16+i,by omega⟩) := by
  rw [sum_add_distrib]; exact Fin.sum_univ_add (a:=16) (b:=16) f
lemma tr (m) : ∑ i, ∑ s : H, mat m (s.1 i) (s.1 i)=NN*(2*∑ a : Bs, ∑ b : Bs, P a b*m a b) := by
  rw [av fun i => mat m i i,spl]
  --> ⊢ NN * ∑ i, (mat m ⟨↑i, ⋯⟩ ⟨↑i, ⋯⟩ + mat m ⟨16 + ↑i, ⋯⟩ ⟨16 + ↑i, ⋯⟩) = NN * (2 * ∑ a, ∑ b, P ↑a ↑b * m a b)
  simp only [mat,Nat.add_mod_left,Nat.mod_eq_of_lt (Fin.is_lt _),←two_mul,←mul_sum,P,sum_range,sum_mul]
  --> ⊢ NN * (2 * ∑ i, ∑ x, ∑ x_1, U ↑i ↑x * U ↑i ↑x_1 * m x x_1) = NN * (2 * ∑ x, ∑ x_1, ∑ i, U ↑i ↑x * U ↑i ↑x_1 * m x x_1)
  simp only [sum_comm (s:=(univ:Finset (Fin 16)))]
lemma tr2 : ∑ i, ∑ j, ∑ s : H, GG (s.1 i) (s.1 j)=NN*(2*e3) := by
  have (s : H) : ∑ i, ∑ j, GG (s.1 i) (s.1 j)=∑ i, ∑ j, GG i j := by
    simp only [Equiv.sum_comp s.1 (GG _)]; /-> ⊢ ∑ x, ∑ i, GG (↑s x) i = ∑ i, ∑ j, GG i j -/ exact Equiv.sum_comp s.1 fun i => ∑ j, GG i j
  rw [sum_comm_cycle]; simp only [this,sum_const,card_univ,nsmul_eq_mul]; refine congrArg (NN*·) ?_
  --> ⊢ ∑ i, ∑ j, GG i j = 2 * e3
  have p (a b c d) : 2*P a b*P c d-P a d*P b c=∑ i : Fin 16, ∑ j : Fin 16, (2*(U i a*U i b*(U j c*U j d))-U i a*U i d*(U j b*U j c)) := by
    simp only [sum_sub_distrib,←mul_sum,←sum_mul,P,sum_range]; /-> ⊢ (2 * ∑ i, U (↑i) a * U (↑i) b) * ∑ i, U (↑i) c * U (↑i) d - (∑ i, U (↑i) a * U (↑i) d) * ∑ i, U (↑i) b * U (↑i) c = 2 * ((∑ i, U (↑i) a * U (↑i) b) * ∑ i, U (↑i) c * U (↑i) d) - (∑ i, U (↑i) a * U (↑i) d) * ∑ i, U (↑i) b * U (↑i) c -/ ring
  simp only [e3,p,sum_range,sum_mul,sum_comm (s:=(univ:Finset Bs)) (t:=(univ:Finset (Fin 16)))]
  --> ⊢ ∑ i, ∑ j, GG i j = 2 * ∑ x, ∑ y, ∑ x_1, ∑ x_2, ∑ x_3, ∑ x_4, (2 * (U ↑x ↑x_1 * U ↑x ↑x_2 * (U ↑y ↑x_3 * U ↑y ↑x_4)) - U ↑x ↑x_1 * U ↑x ↑x_4 * (U ↑y ↑x_2 * U ↑y ↑x_3)) * eri ↑x_1 ↑x_2 ↑x_3 ↑x_4
  rw [spl,mul_sum]; refine sum_congr rfl fun i _ => ?_
  --> i : Fin 16;  x✝ : i ∈ univ
  --> ⊢ ∑ j, GG ⟨↑i, ⋯⟩ j + ∑ j, GG ⟨16 + ↑i, ⋯⟩ j = 2 * ∑ y, ∑ x, ∑ x_1, ∑ x_2, ∑ x_3, (2 * (U ↑i ↑x * U ↑i ↑x_1 * (U ↑y ↑x_2 * U ↑y ↑x_3)) - U ↑i ↑x * U ↑i ↑x_3 * (U ↑y ↑x_1 * U ↑y ↑x_2)) * eri ↑x ↑x_1 ↑x_2 ↑x_3
  rw [←sum_add_distrib,spl,mul_sum]; refine sum_congr rfl fun j _ => ?_
  --> j : Fin 16;  x✝ : j ∈ univ
  --> ⊢ GG ⟨↑i, ⋯⟩ ⟨↑j, ⋯⟩ + GG ⟨16 + ↑i, ⋯⟩ ⟨↑j, ⋯⟩ + (GG ⟨↑i, ⋯⟩ ⟨16 + ↑j, ⋯⟩ + GG ⟨16 + ↑i, ⋯⟩ ⟨16 + ↑j, ⋯⟩) = 2 * ∑ x, ∑ x_1, ∑ x_2, ∑ x_3, (2 * (U ↑i ↑x * U ↑i ↑x_1 * (U ↑j ↑x_2 * U ↑j ↑x_3)) - U ↑i ↑x * U ↑i ↑x_3 * (U ↑j ↑x_1 * U ↑j ↑x_2)) * eri ↑x ↑x_1 ↑x_2 ↑x_3
  have z (k : ℕ) : ¬16+k<16 := by omega
  simp only [GG,G,mat,Nat.add_mod_left,Nat.mod_eq_of_lt (Fin.is_lt _),Fin.is_lt,z,iff_true,true_iff,iff_self,if_true,if_false,sub_zero,mul_sum,←sum_sub_distrib,←sum_add_distrib]
  sr
@[fun_prop] lemma bc (a) : ContDiff ℝ (⊤:ℕ∞) (bf a) := (contDiff_const.mul ((contDiff_id.sub contDiff_const).norm_sq ℝ)).exp
@[fun_prop] lemma lc (i) : ContDiff ℝ (⊤:ℕ∞) (lin bf i) := by unfold lin; /-> ⊢ ContDiff ℝ ↑⊤ fun y => ∑ a, U (↑i % 16) ↑a * bf a y -/ fun_prop
def db (k : Fin 3) (a : Bs) (y : Space) := -2*ex a*(y k-ce a k)*bf a y
lemma ld (i k y) : fderiv ℝ (lin bf i) y (EuclideanSpace.single k 1)=lin (db k) i y := by
  have d : HasFDerivAt (lin bf i) _ y := HasFDerivAt.fun_sum fun (a : Bs) _ => ((((hasFDerivAt_id y).sub_const (cen a)).norm_sq.const_mul (-ex a)).exp).const_mul (U (i.val%16) a)
  --> d : HasFDerivAt (lin bf i) (∑ i_1, U (↑i % 16) ↑i_1 • rexp (-ex ↑i_1 * ‖id y - cen i_1‖ ^ 2) • -ex ↑i_1 • 2 • (innerSL ℝ) (id y - cen i_1) ∘SL ContinuousLinearMap.id ℝ Space) y
  rw [d.fderiv,ContinuousLinearMap.sum_apply,lin]; sc
  --> x✝ : Bs;  a✝ : x✝ ∈ univ
  --> ⊢ (U (↑i % 16) ↑x✝ • rexp (-ex ↑x✝ * ‖id y - cen x✝‖ ^ 2) • -ex ↑x✝ • 2 • (innerSL ℝ) (id y - cen x✝) ∘SL ContinuousLinearMap.id ℝ Space) (EuclideanSpace.single k 1) = U (↑i % 16) ↑x✝ * db k x✝ y
  simp [db,bf,ga,EuclideanSpace.inner_single_right,cen]; left; /-> ⊢ rexp (-(ex ↑x✝ * ‖y - WithLp.toLp 2 fun k => ce ↑x✝ ↑k‖ ^ 2)) * (ex ↑x✝ * (2 * (y.ofLp k - ce ↑x✝ ↑k))) = 2 * ex ↑x✝ * (y.ofLp k - ce ↑x✝ ↑k) * rexp (-(ex ↑x✝ * ‖y - WithLp.toLp 2 fun k => ce ↑x✝ ↑k‖ ^ 2)) -/ ring
lemma pd (i k x) : fderiv ℝ psi x (ev i k)=ps (db k) i x := by
  have D (a) := (lc a).differentiable (by simp)
  --> D : ∀ (a : I), Differentiable ℝ (lin bf a)
  have E (a l : I) : DifferentiableAt ℝ (fun x : X => lin bf a (x l)) x := ((D a).comp (differentiable_apply l)) x
  have d : HasFDerivAt psi _ x := HasFDerivAt.fun_sum (u:=univ) fun (s : H) _ => (HasFDerivAt.finset_prod (u:=univ) fun l _ => (E (s.1 l) l).hasFDerivAt).const_mul (sg s)
  --> d : HasFDerivAt psi (∑ i, sg i • ∑ i_1, (∏ j ∈ univ.erase i_1, lin bf (↑i j) (x j)) • fderiv ℝ (fun x => lin bf (↑i i_1) (x i_1)) x) x
  rw [d.fderiv]; simp only [ps,ContinuousLinearMap.sum_apply,ContinuousLinearMap.smul_apply,smul_eq_mul,fco (D _),pe]; sc
  --> x✝ : ↥H;  a✝ : x✝ ∈ univ
  --> ⊢ sg x✝ * ∑ x_1, (∏ j ∈ univ.erase x_1, lin bf (↑x✝ j) (x j)) * (fderiv ℝ (lin bf (↑x✝ x_1)) (x x_1)) (ev i k x_1) = sg x✝ * (lin (db k) (↑x✝ i) (x i) * ∏ l ∈ univ.erase i, lin bf (↑x✝ l) (x l))
  rw [Fintype.sum_eq_single i]
  --> ⊢ sg x✝ * ((∏ j ∈ univ.erase i, lin bf (↑x✝ j) (x j)) * (fderiv ℝ (lin bf (↑x✝ i)) (x i)) (ev i k i)) = …
  · rw [ev,Pi.single_eq_same,ld]; /-> ⊢ sg x✝ * (… * lin (db k) (↑x✝ i) (x i)) = … -/ ring
  --> ⊢ ∀ (x_1 : I), x_1 ≠ i → … = 0
  · intro l e; /-> l : I;  e : l ≠ i  ⊢ (∏ j ∈ univ.erase l, lin bf (↑x✝ j) (x j)) * (fderiv ℝ (lin bf (↑x✝ l)) (x l)) (ev i k l) = 0 -/ simp [ev,e]
lemma tki (F : OK) (k : Fin 3) (a b : Bs) : HI (fun y => 1*(db k a y*db k b y)) (tk k a b) := by
  have h (l : Fin 3) : HI (fun t : ℝ => (if l=k then (t+(pc a b k-ce a k))*(t+(pc a b k-ce b k)) else 1)*exp (-(ex a+ex b)*t^2)) ((if l=k then 1/(2*(ex a+ex b))+(pc a b k-ce a k)*(pc a b k-ce b k) else 1)*(√π/√(ex a+ex b))) := by
    split_ifs
    --> h✝ : l = k
    --> ⊢ HI (fun t => … * rexp (-(ex ↑a + ex ↑b) * t ^ 2)) ((1 / (2 * (ex ↑a + ex ↑b)) + …) * (√π / √(ex ↑a + ex ↑b)))
    · exact g2 (F.e a b) _ _
    --> h✝ : ¬l = k  ⊢ HI (fun t => 1 * rexp (-(ex ↑a + ex ↑b) * t ^ 2)) (1 * (√π / √(ex ↑a + ex ↑b)))
    · simpa only [one_mul] using g1 (F.e a b)
  refine ((h3 fun l => (h l).sh (md a b l)).cm (4*ex a*ex b*pk a b)).cg (fun y => ?_) ?_ <;> simp only [prod_mul_distrib,prod_ite_eq',mem_univ,if_true]
  --> y : Space
  --> ⊢ 1 * (db k a y * db k b y) = 4 * ex ↑a * ex ↑b * pk ↑a ↑b * ((y.ofLp k - (md a b).ofLp k + (pc ↑a ↑b ↑k - ce ↑a ↑k)) * (y.ofLp k - (md a b).ofLp k + (pc ↑a ↑b ↑k - ce ↑b ↑k)) * ∏ x, rexp (-(ex ↑a + ex ↑b) * (y.ofLp x - (md a b).ofLp x) ^ 2))
  · rw [←gap,mdk,db,db]; /-> ⊢ 1 * (-2 * ex ↑a * (y.ofLp k - ce ↑a ↑k) * bf a y * (-2 * ex ↑b * (y.ofLp k - ce ↑b ↑k) * bf b y)) = 4 * ex ↑a * ex ↑b * pk ↑a ↑b * ((y.ofLp k - pc ↑a ↑b ↑k + (pc ↑a ↑b ↑k - ce ↑a ↑k)) * (y.ofLp k - pc ↑a ↑b ↑k + (pc ↑a ↑b ↑k - ce ↑b ↑k)) * ga (ex ↑a + ex ↑b) (md a b) y) -/ linear_combination 4*ex a*ex b*(y k-ce a k)*(y k-ce b k)*bb a b y (F.e a b)
  --> ⊢ tk ↑k ↑a ↑b = 4 * ex ↑a * ex ↑b * pk ↑a ↑b * ((1 / (2 * (ex ↑a + ex ↑b)) + (pc ↑a ↑b ↑k - ce ↑a ↑k) * (pc ↑a ↑b ↑k - ce ↑b ↑k)) * ∏ x, √π / √(ex ↑a + ex ↑b))
  · simp only [tk,S,ov,pk,Fin.prod_const]; /-> ⊢ 4 * ex ↑a * ex ↑b * ((√π / √(ex ↑a + ex ↑b)) ^ 3 * rexp (-(ex ↑a * ex ↑b / (ex ↑a + ex ↑b)) * ds ↑a ↑b)) * … = 4 * ex ↑a * ex ↑b * rexp (-(ex ↑a * ex ↑b / (ex ↑a + ex ↑b)) * ds ↑a ↑b) * ((1 / (2 * (ex ↑a + ex ↑b)) + (pc ↑a ↑b ↑k - ce ↑a ↑k) * (pc ↑a ↑b ↑k - ce ↑b ↑k)) * (√π / √(ex ↑a + ex ↑b)) ^ 3) -/ ring
lemma upper (F : OK) (B : BddBelow (M.energy '' {u | M.IsState u})) : quantity≤ e1-e2+e3+nr := by
  have K (k i) := one F (db k) (fun _ => 1) (tki F k) i
  --> K : ∀ (k : Fin 3) (i : I), HI (fun x => 1 * ps (db k) i x ^ 2) (∑ s, mat (fun a b => tk ↑k ↑a ↑b) (↑s i) (↑s i))
  simp only [one_mul,←pd] at K
  --> K : ∀ (k : Fin 3) (i : I), HI (fun x => (fderiv ℝ psi x) (ev i k) ^ 2) …
  have A (A : Fin 9) (i) := one F bf (fun y => 1/‖y-R A‖) (m:=fun a b => va A a b) (fun a b => ((gc (F.e a b) (md a b) (R A)).cm (pk a b)).cg (fun y => by rw [bb _ _ _ (F.e a b)]; ring) (by simp [va,ns,sum_range,mdk,R])) i
  --> A : ∀ (A : Fin 9) (i : I), HI (fun x => 1 / ‖x i - R A‖ * ps bf i x ^ 2) (∑ s, mat (fun a b => va ↑A ↑a ↑b) (↑s i) (↑s i))
  simp only [pss] at A
  --> A : ∀ (A : Fin 9) (i : I), HI (fun x => 1 / ‖x i - R A‖ * psi x ^ 2) …
  have V : HI (fun x => M.potential x*psi x^2) (NN*(e3-e2+nr)) := by
    refine ((((hsum fun i => hsum (two F i)).cm (1/2)).sub (hsum fun a : Fin 9 => (hsum (A a)).cm (Z a))).add ((nor F).cm nr)).cg (fun x => ?_) ?_
    --> x : X
    --> ⊢ M.potential x * psi x ^ 2 = 1 / 2 * ∑ i, ∑ i_1, 1 / ‖x i_1 - x i‖ * psi x ^ 2 - ∑ i, Z ↑i * ∑ i_1, 1 / ‖x i_1 - R i‖ * psi x ^ 2 + nr * psi x ^ 2
    · simp only [pot,add_mul,sub_mul,mul_assoc,sum_mul]
    --> ⊢ NN * (e3 - e2 + nr) = 1 / 2 * ∑ i, ∑ i_1, ∑ s, GG (↑s i) (↑s i_1) - ∑ i, Z ↑i * ∑ i_1, ∑ s, mat (fun a b => va ↑i ↑a ↑b) (↑s i_1) (↑s i_1) + nr * NN
    · simp only [tr2,tr,e2,sum_range,mul_left_comm (Z _) NN,←mul_sum]; /-> ⊢ NN * (e3 - ∑ i, Z ↑i * (2 * ∑ i_1, ∑ i_2, P ↑i_1 ↑i_2 * va ↑i ↑i_1 ↑i_2) + nr) = 1 / 2 * (NN * (2 * e3)) - NN * ∑ i, Z ↑i * (2 * ∑ a, ∑ b, P ↑a ↑b * va ↑i ↑a ↑b) + nr * NN -/ ring
  have E : HI (en psi) (NN*(e1-e2+e3+nr)) := by
    refine (((hsum fun k => hsum (K k)).cm (1/2)).add V).cg (fun x => by rw [en,sum_comm]) ?_
    --> ⊢ NN * (e1 - e2 + e3 + nr) = 1 / 2 * ∑ i, ∑ i_1, ∑ s, mat (fun a b => tk ↑i ↑a ↑b) (↑s i_1) (↑s i_1) + NN * (e3 - e2 + nr)
    simp only [tr,e1,sum_range,←mul_sum]; /-> ⊢ NN * (∑ i, ∑ i_1, ∑ i_2, P ↑i_1 ↑i_2 * tk ↑i ↑i_1 ↑i_2 - e2 + e3 + nr) = 1 / 2 * (NN * (2 * ∑ i, ∑ a, ∑ b, P ↑a ↑b * tk ↑i ↑a ↑b)) + NN * (e3 - e2 + nr) -/ ring
  have p : 0< NN := Nat.cast_pos.2 Fintype.card_pos
  refine (var1 B (u:=psi) (ContDiff.sum fun s _ => contDiff_const.mul (contDiff_prod fun l _ => (lc _).comp (contDiff_apply ℝ Space l))) (fun i j e h x => ?_) (nor F) p (fun i k => (K k i).1) V.1).trans_eq (by rw [E.2]; /-> ⊢ NN * (e1 - e2 + e3 + nr) / NN = e1 - e2 + e3 + nr -/ field_simp)
  --> i j : Fin 32;  e : i ≠ j;  h : ↑i < 16 ↔ ↑j < 16;  x : Fin 32 → Space
  --> ⊢ psi (x ∘ ⇑(Equiv.swap i j)) = -psi x
  rw [psi,psi,←Equiv.sum_comp (Equiv.mulRight (sw i j h)),←sum_neg_distrib]; refine sum_congr rfl fun s _ => ?_
  --> s : ↥H;  x✝ : s ∈ univ
  --> ⊢ sg ((Equiv.mulRight (sw i j h)) s) * ∏ l, lin bf (↑((Equiv.mulRight (sw i j h)) s) l) ((x ∘ ⇑(Equiv.swap i j)) l) = -(sg s * ∏ l, lin bf (↑s l) (x l))
  simp only [Equiv.coe_mulRight,sgw _ _ _ _ e,swa,Function.comp,neg_mul]
  --> ⊢ -(sg s * ∏ l, lin bf (↑s ((Equiv.swap i j) l)) (x ((Equiv.swap i j) l))) = -(sg s * ∏ l, lin bf (↑s l) (x l))
  rw [Equiv.prod_comp (Equiv.swap i j) fun l => lin bf (s.1 l) (x l)]

lemma tri (s : Finset ℕ) (f g : ℕ → ℕ → ℝ) (h : ∀ a b, g a b=f a b+f b a) : (∑ a∈s, ∑ b∈s, if a < b then 0 else hlf a b*g a b)=∑ a∈s, ∑ b∈s, f a b := …  -- left out, as it's proved elsewhere
lemma e43 : e4=e3 := by
  have p (a b) : P a b=P b a := by simp only [P,mul_comm]
  have d (a b) : ds a b=ds b a := by unfold ds; sr
  have r (a b) : rt a b=rt b a := by simp only [rt,add_comm]
  have m (a b) : ms a b=ms b a := by simp only [ms,pk,r a b,d a b,add_comm,mul_comm]
  have q (a b k) : pc a b k=pc b a k := by simp only [pc,add_comm]
  have x (a b c d) : eri b a c d=eri a b c d := by simp only [eri,m b a,r b a,q b a,add_comm (ex b) (ex a)]
  have y (a b c d) : eri a b d c=eri a b c d := by simp only [eri,m d c,r d c,q d c]
  unfold e4 e3
  --> ⊢ (∑ a ∈ range n, ∑ b ∈ range n, if a < b then 0 else hlf a b * ∑ c ∈ range n, ∑ d ∈ range n, if c < d then 0 else hlf c d * ((8 * P a b * P c d - 2 * P a d * P b c - 2 * P a c * P b d) * eri a b c d)) = ∑ a ∈ range n, ∑ b ∈ range n, ∑ c ∈ range n, ∑ d ∈ range n, (2 * P a b * P c d - P a d * P b c) * eri a b c d
  refine tri _ _ _ fun a b => ?_
  --> a b : ℕ
  --> ⊢ (∑ c ∈ range n, …) = … + ∑ c ∈ range n, ∑ d ∈ range n, (2 * P b a * P c d - P b d * P a c) * eri b a c d
  simp only [←sum_add_distrib]
  --> ⊢ … = ∑ x ∈ range n, ∑ x_1 ∈ range n, ((2 * P a b * P x x_1 - P a x_1 * P b x) * eri a b x x_1 + (2 * P b a * P x x_1 - P b x_1 * P a x) * eri b a x x_1)
  refine tri _ _ _ fun c d => ?_
  --> c d : ℕ
  --> ⊢ … * eri a b c d = (2 * P a b * P c d - P a d * P b c) * eri a b c d + (2 * P b a * P c d - P b d * P a c) * eri b a c d + ((2 * P a b * P d c - P a c * P b d) * eri a b d c + (2 * P b a * P d c - P b c * P a d) * eri b a d c)
  rw [x a b c d,x a b d c,y a b c d,p b a,p d c]; /-> ⊢ … = … + (2 * P a b * P c d - P b d * P a c) * eri a b c d + ((2 * P a b * P c d - P a c * P b d) * eri a b c d + (2 * P a b * P c d - P b c * P a d) * eri a b c d) -/ ring
theorem main : Facts → Claim (-490.3896) ∧ ¬Claim (-207.6968) := by
  intro F
  --> F : Facts
  have ⟨_,_,_,_,_,_,_,_,_,_,l,e,m,t,_⟩ := F
  --> left✝⁹ : ∀ k < 7, 0 < ka k ∧ 0 ≤ kc k;  left✝⁸ : ∀ A < 9, ∀ k < 7, 0 < kb A k ∧ 0 ≤ kd A k
  --> left✝⁷ : ∀ A < 9, 0 < rad A ∧ rad A ≤ 2 ∧ 0 ≤ zz A ∧ 0 ≤ Z A
  --> left✝⁶ : ∀ A < 9, ∀ j < 51, kt A j ≤ rad A;  left✝⁵ : ∀ A < 9, ∀ B < 9, A = B ∨ rad A + rad B ≤ dd A B
  --> left✝⁴ : ∀ i < 5000000, gr (i + 1) * ww (gr i) ≤ 1
  --> left✝³ : (∀ k < 7, 1 ≤ ka k * 5000) ∧ 100 * ww 100 ≤ 1
  --> left✝² : ∀ A < 9, ∀ i < 500000, gr (i + 1) < rad A ∨ 3 * rad A < gr i ∨ Z A - zz A ≤ gr i * ph A (gr (i + 1))
  --> left✝¹ : ∀ B < 9, ∀ i < 104000, 0 ≤ fl B (gl i) (gh i) ∧ Z B ≤ fl B (gl i) (gh i) + mm (gl i) (gh i) (qq B (gl i) (gh i))
  --> left✝ : mu ≤ ∑ A ∈ range 9, -(Z A / 8);  l : -490.3896 ≤ 32 * mu + nr - 16 * ww 0 - cc / 2
  --> e : ∀ a < n, 0 < ex a;  m : ∀ i < 16, 0 < nm i;  t : e1 - e2 + e4 + nr < -207.6968
  --> right✝ : (∀ A < 9, 1 ≤ 100 * rad A) ∧ True
  have B : ∀ x∈M.energy '' {u | M.IsState u}, (-490.3896:ℝ) ≤ x := by
    rintro _ ⟨u,h,rfl⟩; /-> u : (Fin 32 → Space) → ℝ;  h : u ∈ {u | M.IsState u}  ⊢ -490.3896 ≤ M.energy u -/ linarith [lower h F]
  have k := upper ⟨fun a b => add_pos (e a a.2) (e b b.2),m⟩ ⟨_,B⟩
  --> k : quantity ≤ e1 - e2 + e3 + nr
  rw [e43] at t
  --> t : e1 - e2 + e3 + nr < -207.6968
  unfold Claim
  --> ⊢ -490.3896 ≤ quantity ∧ ¬-207.6968 ≤ quantity
  refine ⟨le_csInf ?_ B,by linarith⟩
  --> ⊢ ((molecule 32 16 nuclei).energy '' {ψ | (molecule 32 16 nuclei).IsState ψ}).Nonempty
  by_contra z
  --> z : ¬((molecule 32 16 nuclei).energy '' {ψ | (molecule 32 16 nuclei).IsState ψ}).Nonempty  ⊢ False
  have : quantity=0 := (congrArg sInf (Set.not_nonempty_iff_eq_empty.1 z)).trans Real.sInf_empty
  linarith
```
